# Two isomers of CHN: bounds proved in Lean

## Problem

I want rigorous lower and upper bounds on the ground-state energy of CHN at a geometry A minus that at a geometry B, in hartree. A is hydrogen isocyanide (HNC). B is hydrogen cyanide (HCN). The Hamiltonian is the nonrelativistic Coulomb one, with fixed point nuclei, and each energy includes their repulsion. The Lean file below gives their positions in bohr. Each energy is the infimum over states of every spin.

## Result

The exact value is between -5.47123 and 5.23382.

## The claim in Lean 4

```lean
import Mathlib

open MeasureTheory

abbrev Space := EuclideanSpace ℝ (Fin 3)

/-- `N` quantum particles: their masses, their potential energy, and a condition on their wave function. -/
structure Particles (N : ℕ) where
  mass : Fin N → ℝ
  potential : (Fin N → Space) → ℝ
  Allowed : ((Fin N → Space) → ℝ) → Prop

def Particles.IsState {N : ℕ} (S : Particles N) (ψ : (Fin N → Space) → ℝ) : Prop :=
  ContDiff ℝ (⊤ : ℕ∞) ψ ∧ HasCompactSupport ψ ∧ S.Allowed ψ ∧ ∫ x, ψ x ^ 2 = 1

noncomputable def kinetic {N : ℕ} (mass : Fin N → ℝ) (ψ : (Fin N → Space) → ℝ)
    (x : Fin N → Space) : ℝ :=
  ∑ i, ∑ k, fderiv ℝ ψ x (Pi.single i (EuclideanSpace.single k 1)) ^ 2 / (2 * mass i)

noncomputable def Particles.energy {N : ℕ} (S : Particles N) (ψ : (Fin N → Space) → ℝ) : ℝ :=
  ∫ x, (kinetic S.mass ψ x + S.potential x * ψ x ^ 2)

noncomputable def Particles.groundEnergy {N : ℕ} (S : Particles N) : ℝ :=
  sInf (S.energy '' {ψ | S.IsState ψ})

/-- The Pauli principle for electrons, of which the first `up` have spin up and the rest spin down. -/
def Pauli {N : ℕ} (up : ℕ) (ψ : (Fin N → Space) → ℝ) : Prop :=
  ∀ i j : Fin N, i ≠ j → (i.val < up ↔ j.val < up) → ∀ x, ψ (x ∘ Equiv.swap i j) = -ψ x

/-- The Coulomb energy of electrons at `x`, among nuclei given as (charge, position). -/
noncomputable def coulomb {N : ℕ} (nuclei : List (ℝ × Space)) (x : Fin N → Space) : ℝ :=
  ∑ i, ((∑ j ∈ Finset.Iio i, 1 / ‖x i - x j‖) - (nuclei.map fun n => n.1 / ‖x i - n.2‖).sum)

/-- The Coulomb repulsion of the nuclei, with each pair counted once. -/
noncomputable def nuclearRepulsion : List (ℝ × Space) → ℝ
  | [] => 0
  | n :: rest => (rest.map fun m => n.1 * m.1 / ‖n.2 - m.2‖).sum + nuclearRepulsion rest

/-- `N` electrons, `up` of them with spin up, among fixed nuclei. -/
noncomputable def molecule (N up : ℕ) (nuclei : List (ℝ × Space)) : Particles N where
  mass _ := 1
  potential x := coulomb nuclei x + nuclearRepulsion nuclei
  Allowed := Pauli up

/-- The same particles, with a further condition on their wave function. -/
def Particles.restrict {N : ℕ} (S : Particles N) (P : ((Fin N → Space) → ℝ) → Prop) : Particles N :=
  { S with Allowed := fun ψ => S.Allowed ψ ∧ P ψ }

/-- The same particles, with `V` added to their potential energy. -/
def Particles.perturb {N : ℕ} (S : Particles N) (V : (Fin N → Space) → ℝ) : Particles N :=
  { S with potential := fun x => S.potential x + V x }

/-- The energy levels, by the min-max principle. They are counted from 0, with multiplicity. -/
noncomputable def Particles.level {N : ℕ} (S : Particles N) (k : ℕ) : ℝ :=
  sInf {E | ∃ ψ : Fin (k + 1) → (Fin N → Space) → ℝ, ∀ c : Fin (k + 1) → ℝ, ∑ a, c a ^ 2 = 1 →
    S.IsState (∑ a, c a • ψ a) ∧ S.energy (∑ a, c a • ψ a) ≤ E}

noncomputable def mean {N : ℕ} (f ψ : (Fin N → Space) → ℝ) : ℝ :=
  ∫ x, f x * ψ x ^ 2

/-- The value of `A` in the ground state, or its least value if there are several: the lower limit of
`A ψ` as the energy of `ψ` tends to the lowest. -/
noncomputable def Particles.groundValue {N : ℕ} (S : Particles N) (A : ((Fin N → Space) → ℝ) → ℝ) : ℝ :=
  sSup {a | ∃ ε > 0, ∀ ψ, S.IsState ψ → S.energy ψ ≤ S.groundEnergy + ε → a ≤ A ψ}

noncomputable def geometryA : List (ℝ × Space) :=
  [(7, !₂[0, 0, -0.812]), (6, !₂[0, 0, 1.397]), (1, !₂[0, 0, -2.692])]

noncomputable def geometryB : List (ℝ × Space) :=
  [(6, !₂[0, 0, -0.946]), (7, !₂[0, 0, 1.233]), (1, !₂[0, 0, -2.959])]

noncomputable def quantity : ℝ :=
  (molecule 14 7 geometryA).groundEnergy
    - (molecule 14 7 geometryB).groundEnergy

def Claim (bound : ℝ) : Prop :=
  bound ≤ quantity
```

## Numerical facts

These assertions were checked in ball arithmetic. The proof assumes them, as the proposition `Facts` about exact real numbers, with their definitions in the namespace `Numerics`. A body of `...` stands for an array in the certificate.

```python
# y = 0, 1 is the geometry A, B.
def bs(y:Nat,a:Nat)->Real: ...
def bp(y:Nat,a:Nat,k:Nat)->Real: ...
def bc(y:Nat,i:Nat,a:Nat)->Real: ...
def nb()->Nat: ...
def nq()->Nat: ...
def nn(q:Nat)->Nat: ...
def xs(y:Nat,q:Nat,i:Nat)->Real: ...
def eta(y:Nat,q:Nat,i:Nat)->Real: ...
def lv(y:Nat,i:Nat,j:Nat)->Nat: ...
def lev(l:Nat)->Real: ...
def qq(y:Nat,a:Nat)->Real: ...
def qz(y:Nat,a:Nat)->Real: ...
def qs(y:Nat,a:Nat)->Real: ...
def mu(y:Nat)->Real: ...
def rr(m:Nat)->Nat: ...
def pp(m:Nat)->Nat: ...
def W(y:Nat,m:Nat,k:Nat,i:Nat)->Real: ...
def cc(y:Nat,m:Nat,k:Nat,l:Nat,j:Nat)->Real: ...
def SS(y:Nat,m:Nat,j:Nat,k:Nat)->Real: ...

def kb(s:Real,u:Real)->Real:
    return 2/sqrt(pi*s)*boys(0,u/s)
def kf(s:Real,u:Real)->Real:
    return erf(sqrt(u/s))/sqrt(u) if 0.000000000000001<u else kb(s,u)
def ga(s:Real,u:Real)->Real:
    return exp(-u/s)/sqrt(pi*s)**3
def pz(y:Nat,c:Nat)->Real:
    return (-0.812 if c==0 else 1.397 if c==1 else -2.692 if c==2 else -0.812+4.192*2209/2179) if y==0 else (1.233 if c==0 else -0.946 if c==1 else -2.959 if c==2 else 1.233+1.88*2179/2209)
def ch(s:Real,c:Nat)->Real:
    return 7 if c==0 else 6 if c==1 else s if c==2 else 1-s

# Lower bound for the extrapolated Hamiltonian
def ex(y:Nat)->Real:
    return 2.5 if y==0 else 2.6
def al0(y:Nat)->Real:
    return (ex(y)-(ex(y)-1)*(2209/2179 if y==0 else 2179/2209))/2
@table(2)
def al(y:Nat)->Real:
    return al0(y)-8*sqrt(0.0000000000001)*sum(max(ch(ex(y),c),0) for c in range(4))
@table(150)
def se(l:Nat)->Real:
    return (2.25*kf(lev(l)+lev(l),0)-1.5*kf(lev(l)+lev(l)/2,0)+0.25*kf(lev(l),0))/2
nt=4+nq()+nq()
def tg(y:Nat,t:Nat)->Real:
    return -ch(ex(y),t) if t<4 else 1.5*qq(y,t-4) if t<4+nq() else -0.5*qq(y,t-(4+nq()))
def tz(y:Nat,t:Nat)->Real:
    return pz(y,t) if t<4 else qz(y,t-4) if t<4+nq() else qz(y,t-(4+nq()))
def ts(y:Nat,l:Nat,t:Nat)->Real:
    return 0.0000000000001 if t<4 else lev(l)+qs(y,t-4) if t<4+nq() else lev(l)/2+qs(y,t-(4+nq()))
assert all(0<lev(l) for l in range(150))
assert all(0<qs(y,a) for y in range(2) for a in range(nq()))
assert all(0<al(y) and xs(y,1,0)==0 and 500<=xs(y,1,nn(1)) and xs(y,0,0)<=-504 and 504<=xs(y,0,nn(0)) and mu(y)<=-se(149)-sum(abs(tg(y,t))/490 for t in range(nt)) and all(abs(tz(y,t))<=14 for t in range(nt)) for y in range(2))
assert all(xs(y,q,i)<xs(y,q,i+1) and 0<=eta(y,q,i) and eta(y,q,i)<al(y) for y in range(2) for q in range(2) for i in range(nn(q)))
def wt(q:Nat,x:Real)->Real:
    return 1 if q==0 else x
def Wt(q:Nat,x:Real)->Real:
    return x if q==0 else x**2/2
def hh(y:Nat,q:Nat,i:Nat)->Real:
    return xs(y,q,i+1)-xs(y,q,i)
def ms(y:Nat,q:Nat,i:Nat)->Real:
    return Wt(q,xs(y,q,i+1))-Wt(q,xs(y,q,i))
def md(y:Nat,q:Nat,i:Nat)->Real:
    return (Wt(q,xs(y,q,i+1))+Wt(q,xs(y,q,i)))/2
def po(y:Nat,q:Nat,i:Nat)->Real:
    return hh(y,q,i)**3*wt(q,xs(y,q,i+1))/(6*ms(y,q,i))
def cR(y:Nat,q:Nat,i:Nat)->Real:
    return (hh(y,q,i)**2/2-hh(y,q,i)**3/3*(0 if q==0 else 1/(2*xs(y,q,i+1))))/ms(y,q,i)
def cL(y:Nat,q:Nat,i:Nat)->Real:
    return (hh(y,q,i)**2/2+hh(y,q,i)**3/3*(0 if q==0 else 1/(2*xs(y,q,i))))/ms(y,q,i)
# Coupling of cells i-1 and i
@table(2,2,nn(0)+1)
def dd(y:Nat,q:Nat,i:Nat)->Real:
    return 1/(cR(y,q,i-1)/(al(y)-eta(y,q,i-1))+cL(y,q,i)/(al(y)-eta(y,q,i))) if 0<i and i<nn(q) else 0
assert all(0<=dd(y,q,i) for y in range(2) for q in range(2) for i in range(nn(q)))
def uc(y:Nat,i:Nat,j:Nat,z:Real)->Real:
    return 2*md(y,1,i)+(md(y,0,j)-z)**2
def ulo(y:Nat,i:Nat,j:Nat,z:Real)->Real:
    return xs(y,1,i)**2+max(0,abs(md(y,0,j)-z)-hh(y,0,j)/2)**2
def uhi(y:Nat,i:Nat,j:Nat,z:Real)->Real:
    return xs(y,1,i+1)**2+(abs(md(y,0,j)-z)+hh(y,0,j)/2)**2
def u0(y:Nat,i:Nat,j:Nat,t:Nat)->Real:
    return uc(y,i,j,tz(y,t)) if 0<=tg(y,t) else ulo(y,i,j,tz(y,t))
def slope(g:Real,s:Real,u:Real,v:Real,hi:Real)->Real:
    return (exp(-u/s)/sqrt(pi*s)-v/2)/u if 0<=g else (kf(s,hi)-v)/(hi-u)
def fin(y:Nat,i:Nat,j:Nat,m:Real,b:Real,c:Real)->Real:
    e=eta(y,0,j)/po(y,0,j)+m-abs(b)*ms(y,1,i)/2-abs(c)*ms(y,0,j)/2
    n=m-c**2*ms(y,0,j)**2/12/e
    f=eta(y,1,i)/po(y,1,i)+n-abs(b)*ms(y,1,i)/2
    return n-b**2*ms(y,1,i)**2/12/f if 0<e and 0<f else -1000000000000
@table(2,nn(1),nn(0))
def vv(y:Nat,i:Nat,j:Nat)->Real:
    @table(nt)
    def v(t:Nat)->Real:
        return kf(ts(y,lv(y,i,j),t),u0(y,i,j,t))
    @table(nt)
    def s(t:Nat)->Real:
        return tg(y,t)*slope(tg(y,t),ts(y,lv(y,i,j),t),u0(y,i,j,t),v(t),uhi(y,i,j,tz(y,t)))
    b=sum(s(t) for t in range(nt))
    return fin(y,i,j,sum(tg(y,t)*v(t)+s(t)*(uc(y,i,j,tz(y,t))-u0(y,i,j,t)) for t in range(nt))+min(b,0)*(hh(y,0,j)/2)**2-se(lv(y,i,j))-mu(y),2*b,sum(2*s(t)*(md(y,0,j)-tz(y,t)) for t in range(nt)))
assert all(lv(y,i,j)<150 and -1000000000000<vv(y,i,j) for y in range(2) for i in range(nn(1)) for j in range(nn(0)))
def X(y:Nat,m:Nat,k:Nat,i:Nat,j:Nat)->Real:
    return sum(cc(y,m,k,l,j)*W(y,m,l,i) for l in range(rr(m)))
def Sm(y:Nat,m:Nat,j:Nat,k:Nat,l:Nat)->Real:
    return SS(y,m,j,max(k,l)*(max(k,l)+1)//2+min(k,l))
def Um(y:Nat,m:Nat,j:Nat,k:Nat,i:Nat)->Real:
    return (W(y,m,k,i) if k<rr(m) else X(y,m,k-rr(m),i,j)) if i<nn(1) else 1 if i-nn(1)==k and rr(m)<=k else 0
def dz(y:Nat,m:Nat,j:Nat,k:Nat)->Real:
    return dd(y,0,j) if k<rr(m) else 0
def ww(y:Nat,m:Nat,i:Nat,j:Nat)->Real:
    return ms(y,0,j)*ms(y,1,i)*(vv(y,i,j)+real(m)**2*al(y)/(2*md(y,1,i)))
def base(y:Nat,m:Nat,j:Nat,i:Nat,l:Nat)->Real:
    return (((ww(y,m,i,j)+ms(y,0,j)*(dd(y,1,i)+dd(y,1,i+1)) if i==l else 0)-(2*ms(y,0,j)*dd(y,1,i) if i-1==l else 0)) if l<nn(1) else 0) if i<nn(1) else 0 if l<nn(1) else Sm(y,m,j,i-nn(1),l-nn(1))+(dz(y,m,j,i-nn(1)) if i==l else 0)
@table(2,3,nn(0),21,nn(1)+21)
def Ut(y:Nat,m:Nat,j:Nat,k:Nat,i:Nat)->Real:
    return Um(y,m,j,k,i) if k<rr(m)+pp(m) else 0
@table(2,3,nn(0),21,nn(1)+21)
def Vt(y:Nat,m:Nat,j:Nat,k:Nat,i:Nat)->Real:
    return dz(y,m,j,k)*(Ut(y,m,j,k,i)-(2 if i==nn(1)+k else 0))-sum(Sm(y,m,j+1,k,l)*Ut(y,m,j,l,i) for l in range(rr(m)+pp(m))) if k<rr(m)+pp(m) else 0
assert all(psd(nn(1),lambda i,l:(ms(y,1,i) if i==l else 0)-sum(W(y,m,k,i)*W(y,m,k,l) for k in range(rr(m)))) for y in range(2) for m in range(3))
assert all(psd(rr(m)+pp(m),lambda k,l:Sm(y,m,nn(0),k,l)+((0 if k<rr(m) else 1) if k==l else 0)) for y in range(2) for m in range(3))
assert all(psd(nn(1)+(rr(m)+pp(m)),lambda i,l:base(y,m,j,i,l)+sum(Ut(y,m,j,k,i)*Vt(y,m,j,k,l) for k in range(rr(m)+pp(m)))) for y in range(2) for m in range(3) for j in range(nn(0)))
assert pp(2)==0
def cost(y:Nat,m:Nat,k:Nat)->Real:
    return sum(X(y,m,k,i,j)**2/(ms(y,0,j)*ms(y,1,i)) for j in range(nn(0)) for i in range(nn(1)))
def low(y:Nat)->Real:
    return 14*mu(y)-2*(sum(cost(y,0,k) for k in range(pp(0)))+2*sum(cost(y,1,k) for k in range(pp(1))))-sum(qq(y,a)*qq(y,b)*kf(qs(y,a)+qs(y,b),(qz(y,a)-qz(y,b))**2) for a in range(nq()) for b in range(nq()))/2

# Upper bound from a Slater determinant
def du(y:Nat,a:Nat,b:Nat)->Real:
    return sum((bp(y,a,k)-bp(y,b,k))**2 for k in range(3))
@table(2,nb(),nb())
def ov(y:Nat,a:Nat,b:Nat)->Real:
    return ga(bs(y,a)+bs(y,b),du(y,a,b))
@table(2,nb(),nb())
def ps(y:Nat,a:Nat,b:Nat)->Real:
    return bs(y,a)*bs(y,b)/(bs(y,a)+bs(y,b))
@table(2,nb(),nb(),3)
def pc(y:Nat,a:Nat,b:Nat,k:Nat)->Real:
    return (bs(y,b)*bp(y,a,k)+bs(y,a)*bp(y,b,k))/(bs(y,a)+bs(y,b))
@table(2,7,nb())
def gs(y:Nat,i:Nat,c:Nat)->Real:
    return bc(y,i,c)-sum(sum(bc(y,i,a)*gs(y,j,b)*ov(y,a,b) for a in range(nb()) for b in range(nb()))/sum(gs(y,j,a)*gs(y,j,b)*ov(y,a,b) for a in range(nb()) for b in range(nb()))*gs(y,j,c) for j in range(i))
@table(2,7)
def gn(y:Nat,i:Nat)->Real:
    return sum(gs(y,i,a)*gs(y,i,b)*ov(y,a,b) for a in range(nb()) for b in range(nb()))
@table(2,nb(),nb())
def dm(y:Nat,a:Nat,b:Nat)->Real:
    return sum(gs(y,i,a)/sqrt(gn(y,i))*(gs(y,i,b)/sqrt(gn(y,i))) for i in range(7))
def eri(y:Nat,a:Nat,b:Nat,c:Nat,d:Nat)->Real:
    return ov(y,a,b)*ov(y,c,d)*kf(ps(y,a,b)+ps(y,c,d),sum((pc(y,a,b,k)-pc(y,c,d,k))*(pc(y,a,b,k)-pc(y,c,d,k)) for k in range(3)))
def hc(y:Nat,a:Nat,b:Nat)->Real:
    return ov(y,a,b)*(3/(bs(y,a)+bs(y,b))-2*du(y,a,b)/(bs(y,a)+bs(y,b))**2-sum(ch(1,c)*kf(ps(y,a,b),pc(y,a,b,0)**2+pc(y,a,b,1)**2+(pc(y,a,b,2)-pz(y,c))**2) for c in range(4)))
def mult(a:Nat,b:Nat)->Real:
    return 1 if a==b else 2
def up(y:Nat)->Real:
    return 2*sum(dm(y,a,b)*hc(y,a,b) for a in range(nb()) for b in range(nb()))+sum(mult(a,b)*sum(mult(c,d)*((2*dm(y,a,b)*dm(y,c,d)-(dm(y,a,c)*dm(y,b,d)+dm(y,a,d)*dm(y,b,c))/2)*eri(y,a,b,c,d)) for c in range(nb()) for d in range(c+1)) for a in range(nb()) for b in range(a+1))
assert all(0<bs(y,a) for y in range(2) for a in range(nb()))
assert all(0<gn(y,i) for y in range(2) for i in range(7))
nra=42/2.209+7/1.88+6/4.089
nrb=42/2.179+7/4.192+6/2.013
assert -5.47123<=show(low(0)/2.5+nra-nrb-(1-0.6*2179/2209)*show(up(1)))
assert -5.23382<show(low(1)/2.6+nrb-nra-(1-8/13*2209/2179)*show(up(0)))
```

The certificate's arrays, by value or by size: xs: 2 × 2 × 1201; eta: 2 × 2 × 1200; lv: 2 × 280 × 1200; qq: 2 × 25; qz: 2 × 25; qs: 2 × 25; mu = [-0.652117578495678, -0.6157492951645204]; W: 2 × 3 × 16 × 280; cc: 2 × 3 × 5 × 16 × 1200; SS: 2 × 3 × 1201 × 231; bs: 2 × 92; bp: 2 × 92 × 3; bc: 2 × 7 × 92; lev: 150; rr = [16, 9, 6]; pp = [5, 1, 0]; nb = 92; nq = 25; nn = [1200, 280].

The calls to `show` printed:

```text
[-116.8274703238289027285999 +/- 7.57e-19]
[-5.471217284096868444000118 +/- 3.09e-19]
[-117.0900106251326425843367 +/- 1.77e-19]
[-5.233806179453164492740432 +/- 6.65e-20]
```

## Proof

Comments that start with `-->` or `/->` are Lean's own output: what is new in the first goal and its hypotheses before the next tactic, apart from very long entries. In them, … is a subterm that hasn't changed since that goal or hypothesis was last shown.

```lean
set_option maxHeartbeats 1000000 open MeasureTheory Real Finset Numerics Function noncomputable section 
def G (s:ℝ) (P x:Space) : ℝ := ga s (‖x-P‖^2)
def K (s u:ℝ) : ℝ := ∫ t in Set.Ioi s, π*ga t u
lemma ga_nn (s u) : 0 ≤ ga s u := by unfold ga; positivity
lemma nsq (x:Space) : ‖x‖^2=x 0^2+x 1^2+x 2^2 := by simp [EuclideanSpace.norm_sq_eq,Fin.sum_univ_three]
lemma G_one {s} (h:0 < s) (P) : ∫ x, G s P x=1 := by
  unfold G ga
  rw [integral_sub_right_eq_self (fun x:Space=>exp (-‖x‖^2/s)/√(π*s)^3),integral_div]
  simp_rw [show ∀ u:ℝ, -u/s= -s⁻¹*u from fun u=>by ring]
  rw [GaussianFourier.integral_rexp_neg_mul_sq_norm (by positivity),div_eq_one_iff_eq (by positivity),sqrt_eq_rpow,←rpow_natCast,←rpow_mul (by positivity)]
  norm_num
lemma G_int {s} (h:0 < s) (P) : Integrable (G s P) := integrable_of_integral_eq_one (G_one h P)
def cen (s t:ℝ) (P Q:Space) : Space := (s+t)⁻¹•(t•P+s•Q)
lemma G_mul {s t} (h:0 < s) (k:0 < t) (P Q x) : G s P x*G t Q x=ga (s+t) (‖P-Q‖^2)*G (s*t/(s+t)) (cen s t P Q) x := by
  unfold G ga
  --> ⊢ rexp (-‖x - P‖ ^ 2 / s) / √(π * s) ^ 3 * (rexp (-‖x - Q‖ ^ 2 / t) / √(π * t) ^ 3) = rexp (-‖P - Q‖ ^ 2 / (s + t)) / √(π * (s + t)) ^ 3 * (rexp (-‖x - cen s t P Q‖ ^ 2 / (s * t / (s + t))) / √(π * (s * t / (s + t))) ^ 3)
  simp only [div_mul_div_comm,←exp_add,←mul_pow]
  --> ⊢ rexp (-‖x - P‖ ^ 2 / s + -‖x - Q‖ ^ 2 / t) / (√(π * s) * √(π * t)) ^ 3 = rexp (-‖P - Q‖ ^ 2 / (s + t) + -‖x - cen s t P Q‖ ^ 2 / (s * t / (s + t))) / (√(π * (s + t)) * √(π * (s * t / (s + t)))) ^ 3
  congr 2
  --> ⊢ -‖x - P‖ ^ 2 / s + -‖x - Q‖ ^ 2 / t = -‖P - Q‖ ^ 2 / (s + t) + -‖x - cen s t P Q‖ ^ 2 / (s * t / (s + t))
  · simp [nsq,cen]; field_simp; ring
  --> ⊢ √(π * s) * √(π * t) = √(π * (s + t)) * √(π * (s * t / (s + t)))
  · rw [←sqrt_mul (by positivity),←sqrt_mul (by positivity)]; congr 1; /-> ⊢ π * s * (π * t) = π * (s + t) * (π * (s * t / (s + t))) -/ field_simp
lemma GG {s t} (h:0 < s) (k:0 < t) (P Q) : ∫ x, G s P x*G t Q x=ga (s+t) (‖P-Q‖^2) := by
  simp_rw [G_mul h k]; /-> ⊢ ∫ (x : Space), ga (s + t) (‖P - Q‖ ^ 2) * G (s * t / (s + t)) (cen s t P Q) x = ga (s + t) (‖P - Q‖ ^ 2) -/ rw [integral_const_mul,G_one (by positivity),mul_one]
lemma GGi {s t} (h:0 < s) (k:0 < t) (P Q) : Integrable fun x=>G s P x*G t Q x := by
  simp_rw [G_mul h k]; /-> ⊢ Integrable (fun x => ga (s + t) (‖P - Q‖ ^ 2) * G (s * t / (s + t)) (cen s t P Q) x) volume -/ exact (G_int (by positivity) _).const_mul _
lemma subs {s:ℝ} (h:0 < s) (u) {A:Set ℝ} (m:MeasurableSet A) (p:∀x∈A,0 < x) :
    ∫ t in (fun x=>s/x^2)''A, π*ga t u=2/√(π*s)*∫ x in A, exp (-(u/s)*x^2) := by
  rw [integral_image_eq_integral_abs_deriv_smul m (f':=fun x=> -(2*s/x^3)),←integral_const_mul]
  --> ⊢ ∫ (x : ℝ) in A, |(-(2 * s / x ^ 3))| • (π * ga (s / x ^ 2) u) = ∫ (a : ℝ) in A, 2 / √(π * s) * rexp (-(u / s) * a ^ 2)
  · refine setIntegral_congr_fun m fun x hx=>?_
    --> x : ℝ;  hx : x ∈ A
    --> ⊢ |(-(2 * s / x ^ 3))| • (π * ga (s / x ^ 2) u) = 2 / √(π * s) * rexp (-(u / s) * x ^ 2)
    have := p x hx
    --> this : 0 < x
    simp only [ga,abs_neg,smul_eq_mul]
    --> ⊢ |2 * s / x ^ 3| * (π * (rexp (-u / (s / x ^ 2)) / √(π * (s / x ^ 2)) ^ 3)) = …
    rw [abs_of_pos (by positivity),←mul_div_assoc π s,sqrt_div (by positivity),sqrt_sq this.le,show -u/(s/x^2)= -(u/s)*x^2 by field_simp,div_pow,pow_succ (√_),sq_sqrt (by positivity)]
    --> ⊢ 2 * s / x ^ 3 * (π * (rexp (-(u / s) * x ^ 2) / (π * s * √(π * s) / x ^ 3))) = …
    field_simp
  --> ⊢ ∀ x ∈ A, HasDerivWithinAt (fun x => s / x ^ 2) (-(2 * s / x ^ 3)) A x
  · intro x hx; have := p x hx
    --> x : ℝ;  hx : x ∈ A;  this : 0 < x
    refine (((hasDerivAt_const x s).div (hasDerivAt_pow 2 x) (by positivity)).congr_deriv ?_).hasDerivWithinAt
    --> ⊢ (0 * x ^ 2 - s * (↑2 * x ^ (2 - 1))) / (x ^ 2) ^ 2 = -(2 * s / x ^ 3)
    norm_num; /-> ⊢ -(s * (2 * x)) / (x ^ 2) ^ 2 = -(2 * s / x ^ 3) -/ field_simp
  --> ⊢ Set.InjOn (fun x => s / x ^ 2) A
  · intro x hx y hy e; have a:= p x hx; have b:= p y hy
    --> x : ℝ;  hx : x ∈ A;  y : ℝ;  hy : y ∈ A;  e : (fun x => s / x ^ 2) x = (fun x => s / x ^ 2) y
    --> a : 0 < x;  b : 0 < y  ⊢ x = y
    field_simp at e; /-> e : y ^ 2 = x ^ 2 -/ nlinarith
lemma K_eq {s} (h:0 < s) (u) : K s u=2/√(π*s)*∫ x in (0:ℝ)..1, exp (-(u/s)*x^2) := by
  rw [intervalIntegral.integral_of_le zero_le_one,integral_Ioc_eq_integral_Ioo,←subs h u measurableSet_Ioo (fun _ h=>h.1),K]
  --> ⊢ ∫ (t : ℝ) in Set.Ioi s, π * ga t u = ∫ (t : ℝ) in (fun x => s / x ^ 2) '' Set.Ioo 0 1, π * ga t u
  congr 2; ext t; constructor
  --> t : ℝ  ⊢ t ∈ Set.Ioi s → t ∈ (fun x => s / x ^ 2) '' Set.Ioo 0 1
  · intro (k:s < t); have := h.trans k
    --> k : s < t;  this : 0 < t
    refine ⟨√(s/t),⟨by positivity,?_⟩,?_⟩
    --> ⊢ √(s / t) < 1
    · rwa [sqrt_lt' one_pos,one_pow,div_lt_one this]
    --> ⊢ (fun x => s / x ^ 2) √(s / t) = t
    · simp only []; rw [sq_sqrt (by positivity)]; /-> ⊢ s / (s / t) = t -/ field_simp
  --> t : ℝ  ⊢ t ∈ (fun x => s / x ^ 2) '' Set.Ioo 0 1 → t ∈ Set.Ioi s
  · rintro ⟨x,⟨a,b⟩,rfl⟩
    --> x : ℝ;  a : 0 < x;  b : x < 1  ⊢ (fun x => s / x ^ 2) x ∈ Set.Ioi s
    exact (lt_div_iff₀ (by positivity)).2 (mul_lt_of_lt_one_right h (by nlinarith))
lemma K0 {r:ℝ} (h:0 < r) : K 0 (r^2)=1/r := by
  have := subs one_pos (r^2) (measurableSet_Ioi (a:=0)) (fun _ h=>h)
  --> this : ∫ (t : ℝ) in (fun x => 1 / x ^ 2) '' Set.Ioi 0, π * ga t (r ^ 2) = 2 / √(π * 1) * ∫ (x : ℝ) in Set.Ioi 0, rexp (-(r ^ 2 / 1) * x ^ 2)
  rw [show (fun x:ℝ=>1/x^2)''Set.Ioi 0=Set.Ioi 0 from ?_,integral_gaussian_Ioi] at this
  --> this : ∫ (t : ℝ) in Set.Ioi 0, π * ga t (r ^ 2) = 2 / √(π * 1) * (√(π / (r ^ 2 / 1)) / 2)
  · rw [K,this]; simp [h.le]; /-> ⊢ √π / r / √π = r⁻¹ -/ field_simp
  --> ⊢ (fun x => 1 / x ^ 2) '' Set.Ioi 0 = Set.Ioi 0
  ext t; constructor
  --> t : ℝ  ⊢ t ∈ (fun x => 1 / x ^ 2) '' Set.Ioi 0 → t ∈ Set.Ioi 0
  · rintro ⟨x,(a:0 < x),rfl⟩; show 0 < 1/x^2; /-> x : ℝ;  a : 0 < x -/ positivity
  --> t : ℝ  ⊢ t ∈ Set.Ioi 0 → t ∈ (fun x => 1 / x ^ 2) '' Set.Ioi 0
  · intro (k:0 < t); /-> k : 0 < t -/ exact ⟨1/√t,by show 0 < 1/√t; positivity,by simp [k.le]⟩
lemma K_pos {s} (h:0 < s) (u) : 0 < K s u := by
  rw [K_eq h]
  --> ⊢ 0 < 2 / √(π * s) * ∫ (x : ℝ) in 0..1, rexp (-(u / s) * x ^ 2)
  exact mul_pos (by positivity) (intervalIntegral.intervalIntegral_pos_of_pos (Continuous.intervalIntegrable (by fun_prop) _ _) (fun _=>exp_pos _) one_pos)
lemma K_int {s} (h:0 < s) (u) : IntegrableOn (fun t=>π*ga t u) (Set.Ioi s) := Integrable.of_integral_ne_zero (K_pos h u).ne'
lemma K0_int {r:ℝ} (h:0 < r) : IntegrableOn (fun t=>π*ga t (r^2)) (Set.Ioi 0) := Integrable.of_integral_ne_zero (by rw [←K,K0 h]; /-> ⊢ 1 / r ≠ 0 -/ positivity)
lemma K_cont {s} (h:0 < s) : Continuous (K s) := by rw [funext (K_eq h)]; /-> ⊢ Continuous fun x => 2 / √(π * s) * ∫ (x_1 : ℝ) in 0..1, rexp (-(x / s) * x_1 ^ 2) -/ fun_prop
lemma K_anti {r s t:ℝ} (h:0 < r) (a:0 ≤ s) (b:s ≤ t) : K t (r^2) ≤ K s (r^2) :=
  setIntegral_mono_set ((K0_int h).mono_set (Set.Ioi_subset_Ioi a)) (ae_of_all _ fun _=>mul_nonneg pi_pos.le (ga_nn _ _)) (Set.Ioi_subset_Ioi b).eventuallyLE
lemma K_le {r s:ℝ} (h:0 < r) (a:0 < s) : K s (r^2) ≤ 1/r := K0 h ▸ K_anti h le_rfl a.le
lemma kf_eq {s} (h:0 < s) (u) : kf s u=K s u := by
  rw [K_eq h,kf]; split_ifs with k
  --> k : 1e-15 < u  ⊢ erf √(u / s) / √u = 2 / √(π * s) * ∫ (x : ℝ) in 0..1, rexp (-(u / s) * x ^ 2)
  · have k:0 < u := by linarith
    have := intervalIntegral.integral_comp_mul_left (a:=0) (b:=1) (fun t=>exp (-t^2)) (c:=√(u/s)) (by positivity)
    --> this : ∫ (x : ℝ) in 0..1, rexp (-(√(u / s) * x) ^ 2) = (√(u / s))⁻¹ • ∫ (x : ℝ) in √(u / s) * 0..√(u / s) * 1, rexp (-x ^ 2)
    simp only [mul_pow,sq_sqrt (div_pos k h).le,mul_zero,mul_one,smul_eq_mul] at this
    --> this : ∫ (x : ℝ) in 0..1, rexp (-(u / s * x ^ 2)) = (√(u / s))⁻¹ * ∫ (x : ℝ) in 0..√(u / s), rexp (-x ^ 2)
    simp only [neg_mul,this,Numerics.erf,sqrt_div k.le,sqrt_mul pi_pos.le]; field_simp
  --> k : ¬1e-15 < u  ⊢ kb s u = 2 / √(π * s) * ∫ (x : ℝ) in 0..1, rexp (-(u / s) * x ^ 2)
  · simp [kb,boys]
lemma K_ge {r s:ℝ} (h:0 < r) (a:0 < s) : 1/r ≤ K s (r^2)+2*√s/r^2 := by
  have i := (K0_int h).mono_set (Set.Ioc_subset_Ioi_self (a:=s))
  --> i : IntegrableOn (fun t => π * ga t (r ^ 2)) (Set.Ioc 0 s) volume
  rw [←K0 h,K,←Set.Ioc_union_Ioi_eq_Ioi a.le,setIntegral_union Set.Ioc_disjoint_Ioi_same measurableSet_Ioi i (K_int a _),add_comm,K,add_le_add_iff_left]
  --> ⊢ ∫ (x : ℝ) in Set.Ioc 0 s, π * ga x (r ^ 2) ≤ 2 * √s / r ^ 2
  refine (setIntegral_mono_on i ((intervalIntegral.intervalIntegrable_rpow' (r:= -(1/2)) (a:=0) (b:=s) (by norm_num)).div_const (r^2)).1 measurableSet_Ioc fun t ⟨p,q⟩=>?_).trans ?_
  --> t : ℝ;  x✝ : t ∈ Set.Ioc 0 s;  p : 0 < t;  q : t ≤ s  ⊢ π * ga t (r ^ 2) ≤ t ^ (-(1 / 2)) / r ^ 2
  · rw [rpow_neg p.le,←sqrt_eq_rpow,ga,pow_succ (√_),sq_sqrt (by positivity),neg_div,exp_neg]
    --> ⊢ π * ((rexp (r ^ 2 / t))⁻¹ / (π * t * √(π * t))) ≤ (√t)⁻¹ / r ^ 2
    calc _ ≤ π*((r^2/t)⁻¹/(π*t*√t)) := by gcongr <;> nlinarith [add_one_le_exp (r^2/t),two_le_pi]
      _ = _ := by field_simp
  --> ⊢ ∫ (x : ℝ) in Set.Ioc 0 s, x ^ (-(1 / 2)) / r ^ 2 ≤ 2 * √s / r ^ 2
  · rw [integral_div,←intervalIntegral.integral_of_le a.le,integral_rpow (by norm_num),sqrt_eq_rpow]
    --> ⊢ (s ^ (-(1 / 2) + 1) - 0 ^ (-(1 / 2) + 1)) / (-(1 / 2) + 1) / r ^ 2 ≤ 2 * s ^ (1 / 2) / r ^ 2
    norm_num; apply le_of_eq; /-> ⊢ s ^ (1 / 2) / (1 / 2) / r ^ 2 = 2 * s ^ (1 / 2) / r ^ 2 -/ ring
lemma K_tan {s u} (h:0 < s) (k:0 < u) (v) : K s u+(exp (-u/s)/√(π*s)-K s u/2)/u*(v-u) ≤ K s v := by
  have e : ∫ x in (0:ℝ)..1, (1-2*(u/s)*x^2)*exp (-(u/s)*x^2)=exp (-u/s) := by
    rw [intervalIntegral.integral_eq_sub_of_hasDerivAt (f:=fun x=>x*exp (-(u/s)*x^2)) (fun x _=>((hasDerivAt_id' x).mul ((hasDerivAt_pow 2 x).const_mul _).exp).congr_deriv (by norm_num; ring)) (Continuous.intervalIntegrable (by fun_prop) _ _)]
    --> ⊢ 1 * rexp (-(u / s) * 1 ^ 2) - 0 * rexp (-(u / s) * 0 ^ 2) = rexp (-u / s)
    simp [neg_div]
  have : ∫ x in (0:ℝ)..1, (1-(v-u)/(2*u))*exp (-(u/s)*x^2)+(v-u)/(2*u)*((1-2*(u/s)*x^2)*exp (-(u/s)*x^2)) ≤ ∫ x in (0:ℝ)..1, exp (-(v/s)*x^2) := by
    apply intervalIntegral.integral_mono zero_le_one (Continuous.intervalIntegrable (by fun_prop) _ _) (Continuous.intervalIntegrable (by fun_prop) _ _)
    --> ⊢ (fun u_1 => (1 - (v - u) / (2 * u)) * rexp (-(u / s) * u_1 ^ 2) + (v - u) / (2 * u) * ((1 - 2 * (u / s) * u_1 ^ 2) * rexp (-(u / s) * u_1 ^ 2))) ≤ fun u => rexp (-(v / s) * u ^ 2)
    intro x; simp only []
    --> x : ℝ
    --> ⊢ (1 - (v - u) / (2 * u)) * rexp (-(u / s) * x ^ 2) + (v - u) / (2 * u) * ((1 - 2 * (u / s) * x ^ 2) * rexp (-(u / s) * x ^ 2)) ≤ rexp (-(v / s) * x ^ 2)
    rw [show -(v/s)*x^2= -(u/s)*x^2+(u-v)/s*x^2 by ring,exp_add]
    --> ⊢ … ≤ rexp (-(u / s) * x ^ 2) * rexp ((u - v) / s * x ^ 2)
    refine le_trans (le_of_eq ?_) (mul_le_mul_of_nonneg_left (add_one_le_exp _) (exp_pos _).le)
    --> ⊢ … = rexp (-(u / s) * x ^ 2) * ((u - v) / s * x ^ 2 + 1)
    field_simp; /-> ⊢ (u * 2 - (v - u)) * s + (v - u) * (s - u * 2 * x ^ 2) = u * 2 * (x ^ 2 * (u - v) + s) -/ ring
  rw [intervalIntegral.integral_add (Continuous.intervalIntegrable (by fun_prop) _ _) (Continuous.intervalIntegrable (by fun_prop) _ _),intervalIntegral.integral_const_mul,intervalIntegral.integral_const_mul,e] at this
  --> this : ((1 - (v - u) / (2 * u)) * ∫ (x : ℝ) in 0..1, rexp (-(u / s) * x ^ 2)) + (v - u) / (2 * u) * rexp (-u / s) ≤ …
  rw [K_eq h,K_eq h]
  --> ⊢ (2 / √(π * s) * ∫ (x : ℝ) in 0..1, rexp (-(u / s) * x ^ 2)) + (rexp (-u / s) / √(π * s) - (2 / √(π * s) * ∫ (x : ℝ) in 0..1, rexp (-(u / s) * x ^ 2)) / 2) / u * (v - u) ≤ 2 / √(π * s) * ∫ (x : ℝ) in 0..1, rexp (-(v / s) * x ^ 2)
  linear_combination (2/√(π*s))*this
lemma K_chord {s a b v} (h:0 < s) (p:0 ≤ a) (k:a ≤ v) (l:v ≤ b) : K s v ≤ K s a+(K s b-K s a)/(b-a)*(v-a) := by
  rcases k.eq_or_lt with rfl|k
  --> k : a ≤ a;  l : a ≤ b  ⊢ K s a ≤ K s a + (K s b - K s a) / (b - a) * (a - a)
  · simp
  --> k : a < v
  have A := K_tan h (p.trans_lt k) a
  --> A : K s v + (rexp (-v / s) / √(π * s) - K s v / 2) / v * (a - v) ≤ K s a
  have B := K_tan h (p.trans_lt k) b
  --> B : K s v + (rexp (-v / s) / √(π * s) - K s v / 2) / v * (b - v) ≤ K s b
  generalize (exp (-v/s)/√(π*s)-K s v/2)/v=c at *
  --> c : ℝ;  A : K s v + c * (a - v) ≤ K s a;  B : K s v + c * (b - v) ≤ K s b
  rw [←sub_le_iff_le_add',div_mul_eq_mul_div,le_div_iff₀ (by linarith)]
  --> ⊢ (K s v - K s a) * (b - a) ≤ (K s b - K s a) * (v - a)
  nlinarith [mul_le_mul_of_nonneg_left A (sub_nonneg.2 l),mul_le_mul_of_nonneg_left B (sub_nonneg.2 k.le)]
lemma K_sh (s t u) : ∫ x in Set.Ioi t, π*ga (s+x) u=K (s+t) u := by
  simpa [K] using (measurePreserving_add_left volume s).setIntegral_preimage_emb (measurableEmbedding_addLeft s) (fun x=>π*ga x u) (Set.Ioi (s+t))
lemma K_shi {s t} (h:0 < s+t) (u) : Integrable (fun x=>π*ga (s+x) u) (volume.restrict (Set.Ioi t)) :=
  Integrable.of_integral_ne_zero (by rw [K_sh]; /-> ⊢ K (s + t) u ≠ 0 -/ exact (K_pos h _).ne')
def HI {X:Type} [MeasureSpace X] (f:X→ℝ) (a:ℝ) : Prop := Integrable f ∧ ∫ x, f x=a
section
variable {X:Type} [MeasureSpace X] {f g:X→ℝ} {a b:ℝ}
lemma HI.of (h:Integrable f) : HI f (∫ x, f x) := ⟨h,rfl⟩
lemma HI.add (h:HI f a) (k:HI g b) : HI (fun x=>f x+g x) (a+b) := ⟨h.1.add k.1,by rw [integral_add h.1 k.1,h.2,k.2]⟩
lemma HI.sub (h:HI f a) (k:HI g b) : HI (fun x=>f x-g x) (a-b) := ⟨h.1.sub k.1,by rw [integral_sub h.1 k.1,h.2,k.2]⟩
lemma HI.mul (h:HI f a) (c:ℝ) : HI (fun x=>c*f x) (c*a) := ⟨h.1.const_mul c,by rw [integral_const_mul,h.2]⟩
lemma HI.sum {ι:Type} (s:Finset ι) {f:ι→X→ℝ} {a:ι→ℝ} (h:∀i∈s,HI (f i) (a i)) : HI (fun x=>∑i∈s,f i x) (∑i∈s,a i) := …  -- left out, as it's much like another proof
lemma HI.to (h:HI f a) (e:∀x,g x=f x) (k:b=a) : HI g b := by rwa [funext e,k]
lemma HI.ale (h:HI f a) (k:HI g b) (l:∀ᵐx,f x ≤ g x) : a ≤ b := by rw [←h.2,←k.2]; exact integral_mono_ae h.1 k.1 l
lemma HI.le (h:HI f a) (k:HI g b) (l:∀x,f x ≤ g x) : a ≤ b := h.ale k (ae_of_all _ l)
lemma HI.nn (h:HI f a) (l:∀x,0 ≤ f x) : 0 ≤ a := by rw [←h.2]; exact integral_nonneg l
end
lemma GK {s t} (h:0 < s) (k:0 ≤ t) (P Q) : HI (fun x=>G s P x*K t (‖x-Q‖^2)) (K (s+t) (‖P-Q‖^2)) := by
  suffices e:_ from ⟨Integrable.of_integral_ne_zero (ne_of_eq_of_ne e (K_pos (by linarith) _).ne'),e⟩
  --> ⊢ ∫ (a : Space), G s P a * K t (‖a - Q‖ ^ 2) = K (s + t) (‖P - Q‖ ^ 2)
  have e : ∀ᵐ v ∂volume.restrict (Set.Ioi t), HI (fun x=>G s P x*(π*ga v (‖x-Q‖^2))) (π*ga (s+v) (‖P-Q‖^2)) :=
    ae_restrict_of_forall_mem measurableSet_Ioi fun v p=>(HI.mul ⟨GGi h (k.trans_lt p) P Q,GG h (k.trans_lt p) P Q⟩ π).to (fun x=>by unfold G; ring) rfl
  rw [←K_sh]; simp only [K,←integral_const_mul]
  --> ⊢ ∫ (a : Space), ∫ (a_1 : ℝ) in Set.Ioi t, G s P a * (π * ga a_1 (‖a - Q‖ ^ 2)) = ∫ (x : ℝ) in Set.Ioi t, π * ga (s + x) (‖P - Q‖ ^ 2)
  rw [integral_integral_swap]
  --> ⊢ ∫ (y : ℝ) in Set.Ioi t, ∫ (x : Space), G s P x * (π * ga y (‖x - Q‖ ^ 2)) = …
  · exact integral_congr_ae (e.mono fun _ h=>h.2)
  --> ⊢ Integrable (uncurry fun a a_1 => …) (volume.prod (volume.restrict (Set.Ioi t)))
  refine (integrable_prod_iff' (Measurable.aestronglyMeasurable (by unfold uncurry G ga; fun_prop))).2 ⟨e.mono fun _ h=>h.1,(K_shi (s:=s) (by linarith) (‖P-Q‖^2)).congr (e.mono fun v h=>h.2.symm.trans ?_)⟩
  --> v : ℝ;  h : HI (fun x => G s P x * (π * ga v (‖x - Q‖ ^ 2))) (π * ga (s + v) (‖P - Q‖ ^ 2))
  --> ⊢ ∫ (x : Space), (fun x => G s P x * (π * ga v (‖x - Q‖ ^ 2))) x = (fun y => ∫ (x : Space), ‖uncurry (fun a a_1 => …) (x, y)‖) v
  congr 1; ext x; /-> x : Space  ⊢ … = ‖uncurry … (x, v)‖ -/ exact (norm_of_nonneg (mul_nonneg (ga_nn _ _) (mul_nonneg pi_pos.le (ga_nn _ _)))).symm
lemma aen (Q:Space) : ∀ᵐ x:Space, 0 < ‖x-Q‖ := (volume.ae_ne Q).mono fun _ h=>norm_pos_iff.2 (sub_ne_zero.2 h)
lemma GC {s} (h:0 < s) (P Q) : HI (fun x=>G s P x/‖x-Q‖) (K s (‖P-Q‖^2)) := by
  have e : (fun x=>G s P x*K 0 (‖x-Q‖^2))=ᵐ[volume] fun x=>G s P x/‖x-Q‖ := (aen Q).mono fun x h=>by simp only [K0 h]; /-> x : Space;  h : 0 < ‖x - Q‖  ⊢ G s P x * (1 / ‖x - Q‖) = G s P x / ‖x - Q‖ -/ ring
  have := GK h le_rfl P Q
  --> this : HI (fun x => G s P x * K 0 (‖x - Q‖ ^ 2)) (K (s + 0) (‖P - Q‖ ^ 2))
  exact ⟨this.1.congr e,by rw [←integral_congr_ae e,this.2,add_zero]⟩
lemma Kpsd {ι:Type} [Fintype ι] (c s:ι→ℝ) (P:ι→Space) (h:∀i,0 < s i) : 0 ≤ ∑i,∑j,c i*c j*K (s i+s j) (‖P i-P j‖^2) := by
  have I := fun i j=>(K_shi (s:=s i+s j) (t:=0) (by linarith [h i,h j]) (‖P i-P j‖^2)).const_mul (c i*c j)
  --> I : ∀ (i j : ι), Integrable (fun x => c i * c j * (π * ga (s i + s j + x) (‖P i - P j‖ ^ 2))) (volume.restrict (Set.Ioi 0))
  have : 0 ≤ ∫ t in Set.Ioi 0, ∑i,∑j,c i*c j*(π*ga (s i+s j+t) (‖P i-P j‖^2)) := by
    refine setIntegral_nonneg measurableSet_Ioi fun t (k:0 < t)=>?_
    --> t : ℝ;  k : 0 < t  ⊢ 0 ≤ ∑ i, ∑ j, c i * c j * (π * ga (s i + s j + t) (‖P i - P j‖ ^ 2))
    have p : ∀i,0 < s i+t/2 := fun i=>by linarith [h i]
    refine ((HI.sum univ fun i _=>HI.sum univ fun j _=>(HI.mul ⟨GGi (p i) (p j) (P i) (P j),GG (p i) (p j) _ _⟩ π).mul (c i*c j)).to (g:=fun x=>π*(∑i,c i*G (s i+t/2) (P i) x)^2) (fun x=>?_) ?_).nn fun x=>by positivity
    --> x : Space
    --> ⊢ π * (∑ i, c i * G (s i + t / 2) (P i) x) ^ 2 = ∑ i, ∑ i_1, c i * c i_1 * (π * (G (s i + t / 2) (P i) x * G (s i_1 + t / 2) (P i_1) x))
    · rw [sq,sum_mul_sum]; simp only [mul_sum]; congr! 2; /-> x✝¹ : ι;  a✝¹ : x✝¹ ∈ univ;  x✝ : ι;  a✝ : x✝ ∈ univ  ⊢ π * (c x✝¹ * G (s x✝¹ + t / 2) (P x✝¹) x * (c x✝ * G (s x✝ + t / 2) (P x✝) x)) = c x✝¹ * c x✝ * (π * (G (s x✝¹ + t / 2) (P x✝¹) x * G (s x✝ + t / 2) (P x✝) x)) -/ ring
    --> ⊢ … = ∑ i, ∑ i_1, c i * c i_1 * (π * ga (s i + t / 2 + (s i_1 + t / 2)) (‖P i - P i_1‖ ^ 2))
    · congr! 5; /-> x✝¹ : ι;  a✝¹ : x✝¹ ∈ univ;  x✝ : ι;  a✝ : x✝ ∈ univ  ⊢ s x✝¹ + s x✝ + t = s x✝¹ + t / 2 + (s x✝ + t / 2) -/ ring
  rw [integral_finsetSum _ fun i _=>integrable_finsetSum _ fun j _=>I i j] at this
  --> this : 0 ≤ ∑ i, ∫ (a : ℝ) in Set.Ioi 0, ∑ i_1, c i * c i_1 * (π * ga (s i + s i_1 + a) (‖P i - P i_1‖ ^ 2))
  refine this.trans_eq (sum_congr rfl fun i _=>?_)
  --> i : ι;  x✝ : i ∈ univ
  --> ⊢ ∫ (a : ℝ) in Set.Ioi 0, ∑ i_1, c i * c i_1 * (π * ga (s i + s i_1 + a) (‖P i - P i_1‖ ^ 2)) = …
  rw [integral_finsetSum _ fun j _=>I i j]; congr! 1; /-> a✝ : x✝ ∈ univ  ⊢ ∫ (a : ℝ) in Set.Ioi 0, c i * c x✝ * (π * ga (s i + s x✝ + a) (‖P i - P x✝‖ ^ 2)) = c i * c x✝ * K (s i + s x✝) (‖P i - P x✝‖ ^ 2) -/ rw [integral_const_mul,K_sh,add_zero]
def Ker (s t u:ℝ) := 2.25*K (s+t) u-0.75*K (s/2+t) u-0.75*K (s+t/2) u+0.25*K (s/2+t/2) u
lemma Ker_le {s t} (h:0 < s) (k:0 < t) (P Q:Space) (n:0 < ‖P-Q‖) : Ker s t (‖P-Q‖^2) ≤ 1/‖P-Q‖ := by
  have h2 := half_pos h; have k2 := half_pos k
  --> h2 : 0 < s / 2;  k2 : 0 < t / 2
  have A : ∀{s r:ℝ},0 < s→0 < r→1.5*K s (r^2)-0.5*K (s/2) (r^2) ≤ 1/r := fun {s r} h p=>by
    --> h✝ : 0 < s✝;  h2 : 0 < s✝ / 2;  r : ℝ;  p : 0 < r
    --> ⊢ 1.5 * K s (r ^ 2) - 0.5 * K (s / 2) (r ^ 2) ≤ 1 / r
    linarith [K_le p h,K_anti p (half_pos h).le (half_le_self h.le)]
  have B : ∀x,0 ≤ 1.5*G s P x-0.5*G (s/2) P x := fun x=>by
    --> x : Space  ⊢ 0 ≤ 1.5 * G s P x - 0.5 * G (s / 2) P x
    have e : exp (-‖x-P‖^2/(s/2)) ≤ exp (-‖x-P‖^2/s) := by simp only [neg_div]; gcongr; /-> ⊢ s / 2 ≤ s -/ linarith
    have f : √(π*s)^3 ≤ 3*√(π*(s/2))^3 := by
      rw [show π*s=2*(π*(s/2)) by ring,sqrt_mul zero_le_two,mul_pow]; gcongr
      --> ⊢ √2 ^ 3 ≤ 3
      nlinarith [sq_sqrt (zero_le_two (α:=ℝ)),sq_nonneg (√2-1.5),sqrt_nonneg 2]
    have := div_le_div₀ (exp_pos _).le e (by positivity) f
    --> this : rexp (-‖x - P‖ ^ 2 / (s / 2)) / (3 * √(π * (s / 2)) ^ 3) ≤ rexp (-‖x - P‖ ^ 2 / s) / √(π * s) ^ 3
    unfold G ga; /-> ⊢ 0 ≤ 1.5 * (rexp (-‖x - P‖ ^ 2 / s) / √(π * s) ^ 3) - 0.5 * (rexp (-‖x - P‖ ^ 2 / (s / 2)) / √(π * (s / 2)) ^ 3) -/ linear_combination 1.5*this
  have := (((((GK h k.le P Q).mul 2.25).sub ((GK h2 k.le P Q).mul 0.75)).sub ((GK h k2.le P Q).mul 0.75)).add ((GK h2 k2.le P Q).mul 0.25)).ale (((GC h P Q).mul 1.5).sub ((GC h2 P Q).mul 0.5)) ((aen Q).mono fun x p=>by
    --> x : Space;  p : 0 < ‖x - Q‖
    --> ⊢ 2.25 * (G s P x * K t (‖x - Q‖ ^ 2)) - 0.75 * (G (s / 2) P x * K t (‖x - Q‖ ^ 2)) - 0.75 * (G s P x * K (t / 2) (‖x - Q‖ ^ 2)) + 0.25 * (G (s / 2) P x * K (t / 2) (‖x - Q‖ ^ 2)) ≤ 1.5 * (G s P x / ‖x - Q‖) - 0.5 * (G (s / 2) P x / ‖x - Q‖)
    linear_combination mul_le_mul_of_nonneg_left (A k p) (B x))
  --> this : 2.25 * K (s + t) (‖P - Q‖ ^ 2) - 0.75 * K (s / 2 + t) (‖P - Q‖ ^ 2) - 0.75 * K (s + t / 2) (‖P - Q‖ ^ 2) + 0.25 * K (s / 2 + t / 2) (‖P - Q‖ ^ 2) ≤ 1.5 * K s (‖P - Q‖ ^ 2) - 0.5 * K (s / 2) (‖P - Q‖ ^ 2)
  exact this.trans (A h n)
lemma tri {n} (f:Fin n→Fin n→ℝ) (h:∀i j,f i j=f j i) : ∑i,∑j,f i j=∑i,f i i+2*∑i,∑j∈Iio i,f i j := by
  have e : ∀i j,f i j=(if i=j then f i i else 0)+((if j < i then f i j else 0)+(if i < j then f j i else 0)) := by grind
  rw [sum_congr rfl fun i _=>sum_congr rfl fun j _=>e i j]
  simp only [sum_add_distrib]
  rw [sum_comm (f:=fun i j=>if i < j then f j i else 0)]
  simp only [sum_ite_eq,mem_univ,if_true]
  simp only [←sum_filter,filter_gt_eq_Iio,two_mul]
lemma onsager {n m} (x:Fin n→Space) (s:Fin n→ℝ) (h:∀i,0 < s i) (hx:∀i j,i≠j→0 < ‖x i-x j‖) (q t:Fin m→ℝ) (P:Fin m→Space) (k:∀a,0 < t a) :
    ∑i,(∑a,(1.5*q a*K (s i+t a) (‖x i-P a‖^2)+ -0.5*q a*K (s i/2+t a) (‖x i-P a‖^2))-Ker (s i) (s i) 0/2)-(∑a,∑b,q a*q b*K (t a+t b) (‖P a-P b‖^2))/2 ≤ ∑i,∑j∈Iio i,1/‖x i-x j‖ := by
  have A := Kpsd (ι:=(Fin n⊕Fin n)⊕Fin m) (Sum.elim (Sum.elim (fun _=>1.5) (fun _=> -0.5)) (fun a=> -q a)) (Sum.elim (Sum.elim s (fun i=>s i/2)) t) (Sum.elim (Sum.elim x x) P) (by simp [h,k])
  --> A : 0 ≤ ∑ i, ∑ j, Sum.elim (Sum.elim (fun x => 1.5) fun x => -0.5) (fun a => -q a) i * Sum.elim (Sum.elim (fun x => 1.5) fun x => -0.5) (fun a => -q a) j * K (Sum.elim (Sum.elim s fun i => s i / 2) t i + Sum.elim (Sum.elim s fun i => s i / 2) t j) (‖Sum.elim (Sum.elim x x) P i - Sum.elim (Sum.elim x x) P j‖ ^ 2)
  have B := tri (fun i j=>Ker (s i) (s j) (‖x i-x j‖^2)) (fun i j=>by simp only [Ker,norm_sub_rev (x i)]; /-> i j : Fin n  ⊢ 2.25 * K (s i + s j) (‖x j - x i‖ ^ 2) - 0.75 * K (s i / 2 + s j) (‖x j - x i‖ ^ 2) - 0.75 * K (s i + s j / 2) (‖x j - x i‖ ^ 2) + 0.25 * K (s i / 2 + s j / 2) (‖x j - x i‖ ^ 2) = 2.25 * K (s j + s i) (‖x j - x i‖ ^ 2) - 0.75 * K (s j / 2 + s i) (‖x j - x i‖ ^ 2) - 0.75 * K (s j + s i / 2) (‖x j - x i‖ ^ 2) + 0.25 * K (s j / 2 + s i / 2) (‖x j - x i‖ ^ 2) -/ ring_nf)
  --> B : ∑ i, ∑ j, Ker (s i) (s j) (‖x i - x j‖ ^ 2) = ∑ i, Ker (s i) (s i) (‖x i - x i‖ ^ 2) + 2 * ∑ i, ∑ j < i, Ker (s i) (s j) (‖x i - x j‖ ^ 2)
  have C := sum_le_sum (s:=univ) fun i _=>sum_le_sum (s:=Iio i) fun j p=>Ker_le (h i) (h j) _ _ (hx i j (mem_Iio.1 p).ne')
  --> C : ∑ i, ∑ i_1 < i, Ker (s i) (s i_1) (‖x i - x i_1‖ ^ 2) ≤ ∑ i, ∑ i_1 < i, 1 / ‖x i - x i_1‖
  simp only [sub_self,norm_zero,zero_pow two_ne_zero] at B
  --> B : … = ∑ x, Ker (s x) (s x) 0 + …
  simp only [Fintype.sum_sum_type,Sum.elim_inl,Sum.elim_inr,sum_add_distrib] at A
  simp only [sum_comm (γ:=Fin m) (α:=Fin n),norm_sub_rev (P _) (x _),add_comm (t _) (s _),add_comm (t _) (s _/2),mul_comm (-q _) (1.5:ℝ),mul_comm (-q _) (-0.5:ℝ)] at A
  conv_lhs at B => simp only [Ker,sum_add_distrib,sum_sub_distrib,←mul_sum]
  --> B : 2.25 * ∑ i, ∑ i_1, K (s i + s i_1) (‖x i - x i_1‖ ^ 2) - 0.75 * ∑ i, ∑ i_1, K (s i / 2 + s i_1) (‖x i - x i_1‖ ^ 2) - 0.75 * ∑ i, ∑ i_1, K (s i + s i_1 / 2) (‖x i - x i_1‖ ^ 2) + 0.25 * ∑ i, ∑ i_1, K (s i / 2 + s i_1 / 2) (‖x i - x i_1‖ ^ 2) = …
  simp only [mul_assoc,neg_mul,mul_neg,sum_neg_distrib,sum_add_distrib,sum_sub_distrib,←mul_sum,←sum_div] at A ⊢
  --> ⊢ 1.5 * ∑ i, ∑ i_1, q i_1 * K (s i + t i_1) (‖x i - P i_1‖ ^ 2) + -(0.5 * ∑ i, ∑ i_1, q i_1 * K (s i / 2 + t i_1) (‖x i - P i_1‖ ^ 2)) - (∑ i, Ker (s i) (s i) 0) / 2 - (∑ x, q x * ∑ i, q i * K (t x + t i) (‖P x - P i‖ ^ 2)) / 2 ≤ ∑ i, ∑ j < i, 1 / ‖x i - x j‖
  linarith
def Nice (f:Space → ℝ) := Continuous f ∧ Integrable f ∧ ∃C,∀x,|f x| ≤ C
def CC {X:Type} [TopologicalSpace X] (f:X → ℝ) := Continuous f ∧ HasCompactSupport f
section
variable {X:Type} [TopologicalSpace X] {f g:X → ℝ}
lemma CC.mul (h:CC f) (k:Continuous g) : CC fun x=>g x*f x := ⟨k.mul h.1,h.2.mul_left⟩
lemma CC.sq (h:CC f) : CC fun x=>f x^2 := by simpa only [pow_two] using h.mul h.1
lemma CC.add (h:CC f) (k:CC g) : CC fun x=>f x+g x := ⟨h.1.add k.1,h.2.add k.2⟩
lemma CC.hi {X:Type} [TopologicalSpace X] [MeasureSpace X] [OpensMeasurableSpace X] [IsFiniteMeasureOnCompacts (volume:Measure X)] {f:X → ℝ} (h:CC f) : HI f (∫ x,f x) := .of (h.1.integrable_of_hasCompactSupport h.2)
end
lemma CC.nice {f} (h:CC f) : Nice f := ⟨h.1,h.hi.1,h.1.bounded_above_of_compact_support h.2⟩
lemma Nice.sing {f} (h:Nice f) (p:ℕ) (hp:p < 3) : ∃C,∀c,Integrable (fun x=>f x/‖x-c‖^p) ∧ ∫ x,‖f x/‖x-c‖^p‖ ≤ C := by
  obtain ⟨a,b,C,k⟩ := h
  --> a : Continuous f;  b : Integrable f volume;  C : ℝ;  k : ∀ (x : Space), |f x| ≤ C
  let g := (Metric.ball (0:Space) 1).indicator fun x=>1/‖x‖^p
  have i : Integrable g := (integrable_indicator_iff measurableSet_ball).2 (integrableOn_ball_of_norm_le_rpow (C:=1) (α:=p) (by simp) (by simpa using hp) (ae_of_all _ fun x=>by simp) (Measurable.aestronglyMeasurable (by fun_prop)))
  refine ⟨(∫ x,|f x|)+C*∫ x,g x,fun c=>?_⟩
  --> c : Space  ⊢ … ∧ ∫ (x : Space), ‖f x / ‖x - c‖ ^ p‖ ≤ (∫ (x : Space), |f x|) + C * ∫ (x : Space), g x
  have I := (HI.of b.abs).add (HI.mul ⟨i.comp_sub_right c,integral_sub_right_eq_self g c⟩ C)
  --> I : HI (fun x => |f x| + C * g (x - c)) ((∫ (x : Space), |f x|) + C * ∫ (x : Space), g x ∂volume)
  have l : ∀x,‖f x/‖x-c‖^p‖ ≤ |f x|+C*g (x-c) := fun x=>by
    --> x : Space  ⊢ ‖f x / ‖x - c‖ ^ p‖ ≤ |f x| + C * g (x - c)
    by_cases q:‖x-c‖ < 1
    --> q : ‖x - c‖ < 1
    · simp [g,q]; /-> ⊢ |f x| / ‖x - c‖ ^ p ≤ |f x| + C * (‖x - c‖ ^ p)⁻¹ -/ exact le_add_of_nonneg_of_le (abs_nonneg _) (by rw [←div_eq_mul_inv]; gcongr; /-> ⊢ |f x| ≤ C -/ exact k x)
    --> q : ¬‖x - c‖ < 1
    · simp [g,q]; /-> ⊢ |f x| / ‖x - c‖ ^ p ≤ |f x| -/ exact div_le_self (abs_nonneg _) (one_le_pow₀ (not_lt.1 q))
  have J := I.1.mono' (Measurable.aestronglyMeasurable (by fun_prop)) (ae_of_all _ l)
  --> J : Integrable (fun a => f a / ‖a - c‖ ^ p) volume
  exact ⟨J,(HI.of J.norm).le I l⟩
lemma Nice.ci {f} (h:Nice f) (c) : Integrable fun x=>f x/‖x-c‖ := by simpa using ((h.sing 1 (by simp)).choose_spec c).1
def Dv {X:Type} [NormedAddCommGroup X] [NormedSpace ℝ X] (f:X → ℝ) (v x:X) := fderiv ℝ f x v
def Test {X:Type} [NormedAddCommGroup X] [NormedSpace ℝ X] (f:X → ℝ) := ContDiff ℝ 1 f ∧ HasCompactSupport f
def ee (k:Fin 3) : Space := EuclideanSpace.single k 1
section
variable {X:Type} [NormedAddCommGroup X] [NormedSpace ℝ X] {f g:X → ℝ}
lemma Test.cc (h:Test f) : CC f := ⟨h.1.continuous,h.2⟩
lemma Test.df (h:Test f) : Differentiable ℝ f := h.1.differentiable one_ne_zero
lemma Dv_c (h:ContDiff ℝ 1 f) (v) : Continuous (Dv f v) := (h.continuous_fderiv one_ne_zero).clm_apply continuous_const
lemma Test.d (h:Test f) (v) : CC (Dv f v) := ⟨Dv_c h.1 v,h.2.fderiv_apply ℝ v⟩
lemma Dv_l (h:Differentiable ℝ f) (v x) : HasDerivAt (fun t:ℝ=>f (x+t•v)) (Dv f v x) 0 := (h x).hasFDerivAt.hasLineDerivAt v
lemma Dv_e (h:Differentiable ℝ f) {v x d} (k:HasDerivAt (fun t:ℝ=>f (x+t•v)) d 0) : Dv f v x=d := (Dv_l h v x).unique k
lemma Dv_mul (h:Differentiable ℝ f) (k:Differentiable ℝ g) (v x) : Dv (fun x=>f x*g x) v x=Dv f v x*g x+f x*Dv g v x :=
  Dv_e (h.mul k) (((Dv_l h v x).mul (Dv_l k v x)).congr_deriv (by simp))
lemma Dv_aff (h:Differentiable ℝ f) (b:X) (c:ℝ) (v x) : Dv (fun x=>f (b+c•x)) v x=c*Dv f v (b+c•x) := by
  apply Dv_e (by fun_prop)
  --> ⊢ HasDerivAt (fun t => f (b + c • (x + t • v))) (c * Dv f v (b + c • x)) 0
  convert Dv_l h (c•v) (b+c•x) using 1
  --> ⊢ (fun t => f (b + c • (x + t • v))) = fun t => f (b + c • x + t • c • v)
  · ext t; congr 1; /-> t : ℝ  ⊢ b + c • (x + t • v) = b + c • x + t • c • v -/ module
  --> ⊢ c * Dv f v (b + c • x) = Dv f (c • v) (b + c • x)
  · simp [Dv]
end
def kin (f:Space → ℝ) (x) := ∑k,Dv f (ee k) x^2
lemma Test.kin {f} (h:Test f) : CC (kin f) := by
  unfold _root_.kin; simp only [Fin.sum_univ_three]; /-> ⊢ CC fun x => Dv f (ee 0) x ^ 2 + Dv f (ee 1) x ^ 2 + Dv f (ee 2) x ^ 2 -/ exact ((h.d _).sq.add (h.d _).sq).add (h.d _).sq
lemma d_co (x c:Space) (k) : HasDerivAt (fun t:ℝ=>(x+t•ee k) k-c k) 1 0 := by
  simpa [ee] using (hasDerivAt_id' (0:ℝ)).const_add (x k)
lemma d_ns (x c:Space) (k) : HasDerivAt (fun t:ℝ=>‖x+t•ee k-c‖^2) (2*(x k-c k)) 0 :=
  ((((hasDerivAt_id' (0:ℝ)).smul_const (ee k)).const_add x).sub_const c).norm_sq.congr_deriv (by simp [ee,EuclideanSpace.inner_single_right])
lemma hardy0 {f} (h:Test f) (c:Space) {d:ℝ} (p:0 < d) : ∫ x,f x^2/(‖x-c‖^2+d) ≤ 4*∫ x,kin f x := by
  let g (k:Fin 3) (x:Space) := (x k-c k)/(‖x-c‖^2+d)*(f x*f x)
  have n : ∀x,‖x-c‖^2+d≠0 := fun x=>by positivity
  have T : ∀k,Test (g k) := fun k=>⟨(ContDiff.div (by fun_prop) (by simp only [nsq]; fun_prop) n).mul (h.1.mul h.1),h.2.mul_left.mul_left⟩
  have Z : ∀k,HI (Dv (g k) (ee k)) 0 := fun k=>⟨((T k).d _).hi.1,by
    --> k : Fin 3  ⊢ ∫ (x : Space), Dv (g k) (ee k) x = 0
    simpa [Dv] using integral_mul_fderiv_eq_neg_fderiv_mul_of_integrable (μ:=volume) (f:=fun _=>(1:ℝ)) (g:=g k) (v:=ee k) (by simp) (((T k).d _).hi.mul 1).1 ((T k).cc.hi.mul 1).1 (by simp) (fun x _=>(T k).df x)⟩
  have I := (h.cc.sq.mul (g:=fun x=>(‖x-c‖^2+d)⁻¹) (Continuous.inv₀ (by fun_prop) n)).hi
  --> I : HI (fun x => (‖x - c‖ ^ 2 + d)⁻¹ * f x ^ 2) (∫ (x : Space), (‖x - c‖ ^ 2 + d)⁻¹ * f x ^ 2)
  have := I.le ((h.kin.hi.mul 4).add ((HI.sum univ fun k _=>Z k).mul 2)) fun x=>by
    --> x : Space  ⊢ (‖x - c‖ ^ 2 + d)⁻¹ * f x ^ 2 ≤ 4 * kin f x + 2 * ∑ i, Dv (g i) (ee i) x
    have e := fun k=>Dv_e (T k).df (((d_co x c k).div ((d_ns x c k).add_const d) (n _)).mul ((Dv_l h.df (ee k) x).mul (Dv_l h.df (ee k) x)))
    --> e : ∀ (k : Fin 3), Dv (g k) (ee k) x = (1 * (‖x + 0 • ee k - c‖ ^ 2 + d) - ((x + 0 • ee k).ofLp k - c.ofLp k) * (2 * (x.ofLp k - c.ofLp k))) / (‖x + 0 • ee k - c‖ ^ 2 + d) ^ 2 * (f (x + 0 • ee k) * f (x + 0 • ee k)) + ((fun t => (x + t • ee k).ofLp k - c.ofLp k) / fun x_1 => ‖x + x_1 • ee k - c‖ ^ 2 + d) 0 * (Dv f (ee k) x * f (x + 0 • ee k) + f (x + 0 • ee k) * Dv f (ee k) x)
    simp only [e,Pi.mul_apply,Pi.div_apply,zero_smul,add_zero]
    --> ⊢ (‖x - c‖ ^ 2 + d)⁻¹ * f x ^ 2 ≤ 4 * kin f x + 2 * ∑ x_1, ((1 * (‖x - c‖ ^ 2 + d) - (x.ofLp x_1 - c.ofLp x_1) * (2 * (x.ofLp x_1 - c.ofLp x_1))) / (‖x - c‖ ^ 2 + d) ^ 2 * (f x * f x) + (x.ofLp x_1 - c.ofLp x_1) / (‖x - c‖ ^ 2 + d) * (Dv f (ee x_1) x * f x + f x * Dv f (ee x_1) x))
    have q : 0 ≤ ∑k,(2*Dv f (ee k) x+(x k-c k)*f x/(‖x-c‖^2+d))^2+5*d*f x^2/(‖x-c‖^2+d)^2 := by positivity
    refine sub_nonneg.1 (q.trans_eq ?_)
    --> ⊢ ∑ k, (2 * Dv f (ee k) x + (x.ofLp k - c.ofLp k) * f x / (‖x - c‖ ^ 2 + d)) ^ 2 + 5 * d * f x ^ 2 / (‖x - c‖ ^ 2 + d) ^ 2 = … - (‖x - c‖ ^ 2 + d)⁻¹ * f x ^ 2
    simp only [kin,Fin.sum_univ_three]; field_simp; simp only [nsq,PiLp.sub_apply]; ring
  --> this : ∫ (x : Space), (‖x - c‖ ^ 2 + d)⁻¹ * f x ^ 2 ≤ (4 * ∫ (x : Space), kin f x) + 2 * ∑ i, 0
  simpa [div_eq_inv_mul] using this
lemma hardy {f} (h:Test f) (c:Space) {g:Space → ℝ} (cg:Continuous g) {e:ℝ} (p:0 ≤ e) (l:∀x,0 < ‖x-c‖ → 1/‖x-c‖ ≤ g x+e/‖x-c‖^2) :
    ∫ x,f x^2/‖x-c‖ ≤ (∫ x,g x*f x^2)+4*e*∫ x,kin f x := by
  have I := ((h.cc.sq.nice.sing 2 (by simp)).choose_spec c).1
  --> I : Integrable (fun x => f x ^ 2 / ‖x - c‖ ^ 2) volume
  have cf := h.cc.1
  --> cf : Continuous f
  have A : ∫ x,f x^2/‖x-c‖^2 ≤ 4*∫ x,kin f x := by
    refine le_of_tendsto' (tendsto_integral_of_dominated_convergence (F:=fun n x=>f x^2/(‖x-c‖^2+1/((n:ℝ)+1))) _ (fun n=>Measurable.aestronglyMeasurable (by fun_prop)) I (fun n=>(aen c).mono fun x q=>?_) ((aen c).mono fun x q=>?_)) fun n=>hardy0 h c (by positivity)
    --> n : ℕ;  x : Space;  q : 0 < ‖x - c‖
    --> ⊢ ‖f x ^ 2 / (‖x - c‖ ^ 2 + 1 / (↑n + 1))‖ ≤ f x ^ 2 / ‖x - c‖ ^ 2
    · rw [norm_of_nonneg (by positivity)]; gcongr; /-> ⊢ ‖x - c‖ ^ 2 ≤ ‖x - c‖ ^ 2 + 1 / (↑n + 1) -/ exact le_add_of_nonneg_right (by positivity)
    --> x : Space;  q : 0 < ‖x - c‖
    --> ⊢ Filter.Tendsto (fun n => f x ^ 2 / (‖x - c‖ ^ 2 + 1 / (↑n + 1))) Filter.atTop (nhds (f x ^ 2 / ‖x - c‖ ^ 2))
    · exact tendsto_const_nhds.div (by simpa using tendsto_one_div_add_atTop_nhds_zero_nat.const_add (‖x-c‖^2)) (by positivity)
  have := (HI.of (h.cc.sq.nice.ci c)).ale ((h.cc.sq.mul cg).hi.add ((HI.of I).mul e)) ((aen c).mono fun x q=>by linear_combination f x^2*l x q)
  --> this : ∫ (x : Space), f x ^ 2 / ‖x - c‖ ≤ (∫ (x : Space), g x * f x ^ 2) + e * ∫ (x : Space), f x ^ 2 / ‖x - c‖ ^ 2
  nlinarith
abbrev Cf := Fin 14 → Space
abbrev Rf := Fin 13 → Space
def ins (i:Fin 14) : Space×Rf ≃ᵐ Cf := (MeasurableEquiv.piFinSuccAbove (fun _=>Space) i).symm
lemma ins_e (i p) : ins i p=Fin.insertNth (α:=fun _=>Space) i p.1 p.2 := rfl
lemma ins_m (i) : MeasurePreserving (ins i) (volume.prod volume) volume := (volume_preserving_piFinSuccAbove (fun _=>Space) i).symm
lemma ins_i (i) (F:Cf → ℝ) : Integrable (fun p=>F (ins i p)) (volume.prod volume) ↔ Integrable F := (ins_m i).integrable_comp_emb (ins i).measurableEmbedding
lemma slice0 (i) {F:Cf → ℝ} (h:Integrable F) : HI (fun r=>∫ y,F (ins i (y,r))) (∫ x,F x) :=
  ⟨((ins_i i F).2 h).integral_prod_right,by rw [←(ins_m i).integral_comp',integral_prod_symm _ ((ins_i i F).2 h)]⟩
lemma slice (i) {F:Cf → ℝ} (h:Integrable F) : HI (fun r=>∫ y,F (update (ins i (0,r)) i y)) (∫ x,F x) := by
  simpa [ins_e] using slice0 i h
lemma prod1 (f:Fin 14 → Space → ℝ) (h:∀k,Integrable (f k)) : HI (fun x:Cf=>∏k,f k (x k)) (∏k,∫ y,f k y) :=
  ⟨Integrable.fintype_prod h,integral_fintype_prod_volume_eq_prod f⟩
lemma prodm {n} (j:Fin n) (f:Fin n → Space → ℝ) (g:Space → ℝ) (h:∀k,Integrable (f k)) (I:Integrable g) :
    HI (fun x:Fin n → Space=>g (x j)*∏k∈univ.erase j,f k (x k)) ((∫ y,g y)*∏k∈univ.erase j,∫ y,f k y) := by
  refine HI.to (f:=fun x:Fin n → Space=>∏k,update f j g k (x k)) ⟨Integrable.fintype_prod fun k=>by by_cases e:k=j <;> simp [e,h,I],integral_fintype_prod_volume_eq_prod _⟩ (fun x=>?_) ?_
  --> x : Fin n → Space  ⊢ g (x j) * ∏ k ∈ univ.erase j, f k (x k) = ∏ k, update f j g k (x k)
  all_goals
    rw [←mul_prod_erase univ _ (mem_univ j),update_self]; congr 1
    exact prod_congr rfl fun k p=>by rw [update_of_ne (ne_of_mem_erase p)]
lemma prodc (i) (f:Fin 14 → Space → ℝ) (h:∀k,Nice (f k)) (c) : HI (fun x:Cf=>(∏k,f k (x k))/‖x i-c‖) ((∫ y,f i y/‖y-c‖)*∏k∈univ.erase i,∫ y,f k y) :=
  (prodm i f _ (fun k=>(h k).2.1) ((h i).ci c)).to (fun x=>by rw [←mul_prod_erase univ _ (mem_univ i)]; ring) rfl
lemma prod2i {i j} (n:j≠i) (f:Fin 14 → Space → ℝ) (h:∀k,Nice (f k)) : Integrable fun x:Cf=>(∏k,f k (x k))/‖x i-x j‖ := by
  obtain ⟨j,rfl⟩ := Fin.exists_succAbove_eq n
  --> j : Fin 13;  n : i.succAbove j ≠ i
  --> ⊢ Integrable (fun x => (∏ k, f k (x k)) / ‖x i - x (i.succAbove j)‖) volume
  rw [←ins_i i]; simp only [Fin.prod_univ_succAbove _ i,ins_e,Fin.insertNth_apply_same,Fin.insertNth_apply_succAbove,mul_div_right_comm]
  --> ⊢ Integrable (fun p => f i p.1 / ‖p.1 - p.2 j‖ * ∏ x, f (i.succAbove x) (p.2 x)) (volume.prod volume)
  have c := fun k=>(h k).1.measurable
  --> c : ∀ (k : Fin 14), Measurable (f k)
  obtain ⟨C,k⟩ := (h i).sing 1 (by simp)
  --> C : ℝ
  --> k : ∀ (c : Space), Integrable (fun x => f i x / ‖x - c‖ ^ 1) volume ∧ ∫ (x : Space), ‖f i x / ‖x - c‖ ^ 1‖ ≤ C
  simp only [pow_one] at k
  --> k : ∀ (c : Space), Integrable (fun x => f i x / ‖x - c‖) volume ∧ ∫ (x : Space), ‖f i x / ‖x - c‖‖ ≤ C
  have m : AEStronglyMeasurable (fun p:Space×Rf=>f i p.1/‖p.1-p.2 j‖*∏k,f (i.succAbove k) (p.2 k)) (volume.prod volume) := Measurable.aestronglyMeasurable (by fun_prop)
  refine (integrable_prod_iff' m).2 ⟨ae_of_all _ fun r=>by simpa only using (k (r j)).1.mul_const _,?_⟩
  --> ⊢ Integrable (fun y => ∫ (x : Space), ‖f i (x, y).1 / ‖(x, y).1 - (x, y).2 j‖ * ∏ k, f (i.succAbove k) ((x, y).2 k)‖) volume
  refine ((Integrable.fintype_prod fun k=>(h (i.succAbove k)).2.1).norm.const_mul C).mono' m.prod_swap.norm.integral_prod_right' (ae_of_all _ fun r=>?_)
  --> r : Fin 13 → Space
  --> ⊢ ‖∫ (x : Space), ‖f i (x, r).1 / ‖(x, r).1 - (x, r).2 j‖ * ∏ k, f (i.succAbove k) ((x, r).2 k)‖‖ ≤ C * ‖∏ i_1, f (i.succAbove i_1) (r i_1)‖
  rw [norm_of_nonneg (by positivity)]; simp only [norm_mul,integral_mul_const]; gcongr; /-> ⊢ ∫ (a : Space), ‖f i a / ‖a - r j‖‖ ≤ C -/ exact (k _).2
def DD (f g:Space → ℝ) := ∫ y,g y*∫ x,f x/‖x-y‖
lemma prod2 {i j} (n:j≠i) (f:Fin 14 → Space → ℝ) (h:∀k,Nice (f k)) (I:Integrable fun y=>f j y*∫ x,f i x/‖x-y‖) :
    HI (fun x:Cf=>(∏k,f k (x k))/‖x i-x j‖) (DD (f i) (f j)*∏k∈(univ.erase i).erase j,∫ y,f k y) := by
  refine ⟨prod2i n f h,?_⟩
  --> ⊢ ∫ (x : Cf), … x = DD (f i) (f j) * …
  rw [←(slice0 i (prod2i n f h)).2]
  --> ⊢ ∫ (x : Rf), (fun r => ∫ (y : Space), (∏ k, f k ((ins i) (y, r) k)) / ‖(ins i) (y, r) i - (ins i) (y, r) j‖) x = …
  obtain ⟨j,rfl⟩ := Fin.exists_succAbove_eq n
  --> j : Fin 13;  n : i.succAbove j ≠ i
  --> I : Integrable (fun y => f (i.succAbove j) y * ∫ (x : Space), f i x / ‖x - y‖) volume
  --> ⊢ ∫ (x : Rf), (fun r => ∫ (y : Space), (∏ k, f k ((ins i) (y, r) k)) / ‖(ins i) (y, r) i - (ins i) (y, r) (i.succAbove j)‖) x = DD (f i) (f (i.succAbove j)) * ∏ k ∈ (univ.erase i).erase (i.succAbove j), ∫ (y : Space), f k y
  simp only [Fin.prod_univ_succAbove _ i,ins_e,Fin.insertNth_apply_same,Fin.insertNth_apply_succAbove,mul_div_right_comm,integral_mul_const]
  --> ⊢ ∫ (x : Rf), (∫ (a : Space), f i a / ‖a - x j‖) * ∏ x_1, f (i.succAbove x_1) (x x_1) = …
  refine ((prodm j (fun k=>f (i.succAbove k)) _ (fun k=>(h _).2.1) I).to (fun x=>?_) ?_).2
  --> x : Fin 13 → Space
  --> ⊢ … = (f (i.succAbove j) (x j) * ∫ (x_1 : Space), f i x_1 / ‖x_1 - x j‖) * ∏ k ∈ univ.erase j, f (i.succAbove k) (x k)
  · rw [←mul_prod_erase univ _ (mem_univ j)]; /-> ⊢ (∫ (a : Space), f i a / ‖a - x j‖) * (f (i.succAbove j) (x j) * ∏ x_1 ∈ univ.erase j, f (i.succAbove x_1) (x x_1)) = … -/ ring
  --> ⊢ … = (∫ (y : Space), f (i.succAbove j) y * ∫ (x : Space), f i x / ‖x - y‖) * ∏ k ∈ univ.erase j, ∫ (y : Space), f (i.succAbove k) y
  · rw [←compl_singleton,←Fin.image_succAbove_univ,←image_erase Fin.succAbove_right_injective,prod_image Fin.succAbove_right_injective.injOn]; /-> ⊢ DD (f i) (f (i.succAbove j)) * ∏ x ∈ univ.erase j, ∫ (y : Space), f (i.succAbove x) y = … -/ rfl
lemma G_nice {s} (h:0 < s) (P) : Nice (G s P) := ⟨by unfold G ga; fun_prop,G_int h P,1/√(π*s)^3,fun x=>by
  --> ⊢ |G s P x| ≤ 1 / √(π * s) ^ 3
  rw [G,abs_of_nonneg (ga_nn _ _),ga]; gcongr; rw [exp_le_one_iff,neg_div,neg_nonpos]; /-> ⊢ 0 ≤ ‖x - P‖ ^ 2 / s -/ positivity⟩
lemma CC.dom {F d:Cf → ℝ} (h:CC F) (I:Integrable fun x:Cf=>(∏k,G 1 0 (x k))/d x) : Integrable fun x=>F x/d x := by
  have q : ∀x,G 1 0 x≠0 := fun x=>by unfold G ga; /-> x : Space  ⊢ rexp (-‖x - 0‖ ^ 2 / 1) / √(π * 1) ^ 3 ≠ 0 -/ positivity
  have n := (G_nice one_pos 0).1
  --> n : Continuous (G 1 0)
  generalize G 1 0=g at *
  --> g : Space → ℝ;  I : Integrable (fun x => (∏ k, g (x k)) / d x) volume;  q : ∀ (x : Space), g x ≠ 0
  --> n : Continuous g
  have p : ∀x:Cf,∏k,g (x k)≠0 := fun x=>prod_ne_zero_iff.2 fun k _=>q _
  have n : Continuous fun x:Cf=>∏k,g (x k) := by fun_prop
  have c := h.mul (n.inv₀ p)
  --> c : CC fun x => (fun x => ∏ k, g (x k))⁻¹ x * F x
  obtain ⟨C,k⟩ := c.1.bounded_above_of_compact_support c.2
  --> C : ℝ;  k : ∀ (x : Cf), ‖(fun x => ∏ k, g (x k))⁻¹ x * F x‖ ≤ C
  have J := (I.bdd_mul c.1.aestronglyMeasurable (ae_of_all _ k))
  --> J : Integrable (fun x => (fun x => ∏ k, g (x k))⁻¹ x * F x * ((∏ k, g (x k)) / d x)) volume
  convert J using 2 with x
  --> x : Cf  ⊢ F x / d x = (fun x => ∏ k, g (x k))⁻¹ x * F x * ((∏ k, g (x k)) / d x)
  rw [Pi.inv_apply,←mul_div_assoc,mul_right_comm,inv_mul_cancel₀ (p x),one_mul]
lemma CC.c1 {F:Cf → ℝ} (h:CC F) (i c) : Integrable fun x=>F x/‖x i-c‖ := h.dom (prodc i _ (fun _=>G_nice one_pos 0) c).1
lemma CC.c2 {F:Cf → ℝ} (h:CC F) {i j} (n:j≠i) : Integrable fun x=>F x/‖x i-x j‖ := h.dom (prod2i n _ (fun _=>G_nice one_pos 0))
lemma aed : ∀ᵐ x:Cf,∀i j,i≠j → 0 < ‖x i-x j‖ := by
  simp only [ae_all_iff]; intro i j n
  --> i j : Fin 14;  n : i ≠ j  ⊢ ∀ᵐ (a : Cf), 0 < ‖a i - a j‖
  have := Measure.addHaar_submodule (volume:Measure Cf) (LinearMap.ker (LinearMap.proj (R:=ℝ) (φ:=fun _=>Space) i-LinearMap.proj j)) (fun h=>by
    --> h : (LinearMap.proj i - LinearMap.proj j).ker = ⊤  ⊢ False
    have := Submodule.eq_top_iff'.1 h (Pi.single j (ee 0))
    --> this : Pi.single j (ee 0) ∈ (LinearMap.proj i - LinearMap.proj j).ker
    simp [n,ee] at this)
  --> this : volume ↑(LinearMap.proj i - LinearMap.proj j).ker = 0
  exact (measure_eq_zero_iff_ae_notMem.1 this).mono fun x h=>by simpa using h
def Kin (ψ:Cf → ℝ) (i) (x) := ∑k,Dv ψ (Pi.single i (ee k)) x^2
lemma Test.Kin {f} (h:Test f) (i) : CC (Kin f i) := by
  unfold _root_.Kin; simp only [Fin.sum_univ_three]; /-> ⊢ CC fun x => Dv f (Pi.single i (ee 0)) x ^ 2 + Dv f (Pi.single i (ee 1)) x ^ 2 + Dv f (Pi.single i (ee 2)) x ^ 2 -/ exact ((h.d _).sq.add (h.d _).sq).add (h.d _).sq
lemma Test.up {ψ:Cf → ℝ} (h:Test ψ) (x i) : Test fun y=>ψ (update x i y) :=
  ⟨h.1.comp (contDiff_update 1 x i),h.2.comp_isClosedEmbedding (isClosedEmbedding_update x i)⟩
lemma Dv_up {ψ:Cf → ℝ} (h:Differentiable ℝ ψ) (x i v y) : Dv (fun y=>ψ (update x i y)) v y=Dv ψ (Pi.single i v) (update x i y) := by
  apply Dv_e (f:=fun y=>ψ (update x i y)) (h.comp ((contDiff_update 1 x i).differentiable one_ne_zero))
  --> ⊢ HasDerivAt (fun t => ψ (update x i (y + t • v))) (Dv ψ (Pi.single i v) (update x i y)) 0
  convert Dv_l h (Pi.single i v) (update x i y) using 3
  --> x✝ : ℝ  ⊢ update x i (y + x✝ • v) = update x i y + x✝ • Pi.single i v
  funext j; /-> j : Fin 14  ⊢ update x i (y + x✝ • v) j = (update x i y + x✝ • Pi.single i v) j -/ by_cases e:j=i <;> simp [e]
lemma Kin_up {ψ:Cf → ℝ} (h:Test ψ) (x i y) : Kin ψ i (update x i y)=kin (fun y=>ψ (update x i y)) y := by simp only [kin,Kin,Dv_up h.df]
lemma Hardy {ψ:Cf → ℝ} (h:Test ψ) (i) (c:Space) {g:Space → ℝ} (cg:Continuous g) {e:ℝ} (p:0 ≤ e) (l:∀x,0 < ‖x-c‖ → 1/‖x-c‖ ≤ g x+e/‖x-c‖^2) :
    ∫ x,ψ x^2/‖x i-c‖ ≤ (∫ x,g (x i)*ψ x^2)+4*e*∫ x,Kin ψ i x :=
  (slice i (h.cc.sq.c1 i c)).le ((slice i (h.cc.sq.mul (by fun_prop)).hi.1).add ((slice i (h.Kin i).hi.1).mul _)) fun r=>by
    --> ⊢ ∫ (y : Space), ψ (update ((ins i) (0, r)) i y) ^ 2 / ‖update ((ins i) (0, r)) i y i - c‖ ≤ (∫ (y : Space), g (update ((ins i) (0, r)) i y i) * ψ (update ((ins i) (0, r)) i y) ^ 2) + 4 * e * ∫ (y : Space), Kin ψ i (update ((ins i) (0, r)) i y)
    simp only [update_self,Kin_up h]; /-> ⊢ ∫ (y : Space), ψ (update ((ins i) (0, r)) i y) ^ 2 / ‖y - c‖ ≤ (∫ (y : Space), g y * ψ (update ((ins i) (0, r)) i y) ^ 2) + 4 * e * ∫ (y : Space), kin (fun y => ψ (update ((ins i) (0, r)) i y)) y -/ exact hardy (h.up _ i) c cg p l
def pr (χ:Space → ℝ) (ψ:Cf → ℝ) (i) (x:Cf) := χ (x i)*∫ y,χ y*ψ (update x i y)
lemma pr_cc {χ ψ} (c:CC χ) (h:CC ψ) (i) : CC (pr χ ψ i) := by
  have a := c.1; have b := h.1
  --> a : Continuous χ;  b : Continuous ψ
  constructor
  --> ⊢ Continuous (pr χ ψ i)
  · refine Continuous.mul (by fun_prop) (continuousOn_univ.1 (continuousOn_integral_of_compact_support c.2 (Continuous.continuousOn (by unfold uncurry; fun_prop)) fun p x _ k=>by simp [image_eq_zero_of_notMem_tsupport k]))
  --> ⊢ HasCompactSupport (pr χ ψ i)
  · refine HasCompactSupport.intro ((IsCompact.prod h.2 c.2).image (continuous_update i)) fun x k=>?_
    --> x : Cf;  k : x ∉ (fun f => update f.1 i f.2) '' tsupport ψ ×ˢ tsupport χ  ⊢ pr χ ψ i x = 0
    by_cases e:χ (x i)=0
    --> e : χ (x i) = 0
    · simp [pr,e]
    --> e : ¬χ (x i) = 0
    have : ∀y,ψ (update x i y)=0 := fun y=>by
      --> y : Space  ⊢ ψ (update x i y) = 0
      by_contra n; /-> n : ¬ψ (update x i y) = 0  ⊢ False -/ exact k ⟨(update x i y,x i),⟨subset_tsupport _ n,subset_tsupport _ e⟩,by simp⟩
    simp [pr,this]
lemma pr_s (χ ψ i x) : ∫ y,ψ (update x i y)*pr χ ψ i (update x i y)=(∫ y,χ y*ψ (update x i y))^2 := by
  simp only [pr,update_self,update_idem,←mul_assoc,integral_mul_const,sq,mul_comm (ψ _) (χ _)]
lemma fermi {χ ψ} (c:CC χ) (h:CC ψ) (P:Pauli 7 ψ) (N:HI (fun x=>ψ x^2) 1) {C} (l:∫ y,χ y^2 ≤ C) (p:0 < C) : ∑i,∫ x,ψ x*pr χ ψ i x ≤ 2*C := by
  have A := fun i=>((pr_cc c h i).mul h.1).hi
  --> A : ∀ (i : Fin 14), HI (fun x => ψ x * pr χ ψ i x) (∫ (x : Cf), ψ x * pr χ ψ i x)
  have B := fun i j=>((pr_cc c h j).mul (pr_cc c h i).1).hi
  --> B : ∀ (i j : Fin 14), HI (fun x => pr χ ψ i x * pr χ ψ j x) (∫ (x : Cf), pr χ ψ i x * pr χ ψ j x)
  have D : ∀i j:Fin 14,(i.val < 7↔j.val < 7) → ∫ x,pr χ ψ i x*pr χ ψ j x ≤ if i=j then C*∫ x,ψ x*pr χ ψ i x else 0 := by
    intro i j s; split_ifs with e
    --> i j : Fin 14;  s : ↑i < 7 ↔ ↑j < 7;  e : i = j
    --> ⊢ ∫ (x : Cf), pr χ ψ i x * pr χ ψ j x ≤ C * ∫ (x : Fin 14 → Space), ψ x * pr χ ψ i x
    · subst e
      --> s : ↑i < 7 ↔ ↑i < 7
      --> ⊢ ∫ (x : Cf), pr χ ψ i x * pr χ ψ i x ≤ C * ∫ (x : Fin 14 → Space), ψ x * pr χ ψ i x
      refine (slice i (B i i).1).le ((slice i (A i).1).mul C) fun r=>?_
      --> r : Rf
      --> ⊢ ∫ (y : Space), pr χ ψ i (update ((ins i) (0, r)) i y) * pr χ ψ i (update ((ins i) (0, r)) i y) ≤ C * ∫ (y : Space), ψ (update ((ins i) (0, r)) i y) * pr χ ψ i (update ((ins i) (0, r)) i y)
      rw [pr_s]; simp only [pr,update_self,update_idem,←sq,mul_pow,integral_mul_const]; /-> ⊢ (∫ (a : Space), χ a ^ 2) * (∫ (y : Space), χ y * ψ (update ((ins i) (0, r)) i y)) ^ 2 ≤ C * (∫ (y : Space), χ y * ψ (update ((ins i) (0, r)) i y)) ^ 2 -/ gcongr
    --> i j : Fin 14;  s : ↑i < 7 ↔ ↑j < 7;  e : ¬i = j  ⊢ ∫ (x : Cf), pr χ ψ i x * pr χ ψ j x ≤ 0
    rw [←(slice j (B i j).1).2]; refine integral_nonpos fun r=>le_of_eq ?_
    --> r : Rf
    --> ⊢ ∫ (y : Space), pr χ ψ i (update ((ins j) (0, r)) j y) * pr χ ψ j (update ((ins j) (0, r)) j y) = 0 r
    simp only [Pi.zero_apply]; generalize ins j (0,r)=x
    --> x : Cf  ⊢ ∫ (y : Space), pr χ ψ i (update x j y) * pr χ ψ j (update x j y) = 0
    have z : ∫ y,∫ z,χ y*(χ z*ψ (update (update x j y) i z))= -∫ y,∫ z,χ y*(χ z*ψ (update (update x j y) i z)) := by
      have a := c.1; have b := h.1
      --> a : Continuous χ;  b : Continuous ψ
      obtain ⟨M,k⟩ := h.1.bounded_above_of_compact_support h.2
      --> M : ℝ;  k : ∀ (x : Fin 14 → Space), ‖ψ x‖ ≤ M
      conv_lhs => rw [integral_integral_swap (by
        --> ⊢ Integrable (uncurry fun y z => χ y * (χ z * ψ (update (update x j y) i z))) (volume.prod volume)
        simp only [←mul_assoc]
        --> ⊢ Integrable (uncurry fun y z => χ y * χ z * ψ (update (update x j y) i z)) (volume.prod volume)
        exact (c.hi.1.mul_prod c.hi.1).mul_bdd (g:=fun p=>ψ (update (update x j p.1) i p.2)) (Continuous.aestronglyMeasurable (by fun_prop)) (ae_of_all _ fun _=>k _))]
      --> ⊢ ∫ (y : Space) (x_1 : Space), χ x_1 * (χ y * ψ (update (update x j x_1) i y)) = …
      simp only [←integral_neg]; congr 1; ext y; congr 1; ext z
      --> y z : Space
      --> ⊢ χ z * (χ y * ψ (update (update x j z) i y)) = -(χ y * (χ z * ψ (update (update x j y) i z)))
      rw [show update (update x j z) i y=update (update x j y) i z∘Equiv.swap i j by funext k; simp only [comp,update_apply,Equiv.swap_apply_def]; grind,P i j e s]; /-> ⊢ χ z * (χ y * -ψ (update (update x j y) i z)) = -(χ y * (χ z * ψ (update (update x j y) i z))) -/ ring
    simp only [integral_const_mul] at z
    --> z : ∫ (y : Space), χ y * ∫ (a : Space), χ a * ψ (update (update x j y) i a) = -∫ (y : Space), χ y * ∫ (a : Space), χ a * ψ (update (update x j y) i a)
    simp only [pr,update_self,update_idem,update_of_ne e]
    --> ⊢ ∫ (y : Space), (χ (x i) * ∫ (y_1 : Space), χ y_1 * ψ (update (update x j y) i y_1)) * (χ y * ∫ (y : Space), χ y * ψ (update x j y)) = 0
    simp_rw [show ∀ b y d,χ (x i)*b*(χ y*d)=(χ (x i)*d)*(χ y*b) from by intros; /-> y✝ : Space  ⊢ χ (x i) * b✝ * (χ y✝ * d✝) = χ (x i) * d✝ * (χ y✝ * b✝) -/ ring]
    --> ⊢ ∫ (y : Space), (χ (x i) * …) * (χ y * ∫ (y_1 : Space), χ y_1 * ψ (update (update x j y) i y_1)) = 0
    rw [integral_const_mul]; apply mul_eq_zero_of_right; /-> ⊢ ∫ (a : Space), χ a * ∫ (y : Space), χ y * ψ (update (update x j a) i y) = 0 -/ linarith
  have E : ∀s:Finset (Fin 14),(∀i∈s,∀j∈s,(i.val < 7↔j.val < 7)) → ∑i∈s,∫ x,ψ x*pr χ ψ i x ≤ C := by
    intro s k
    --> s : Finset (Fin 14);  k : ∀ i ∈ s, ∀ j ∈ s, ↑i < 7 ↔ ↑j < 7
    have a := ((HI.sum s fun i _=>A i).mul (2*C)).le ((HI.sum s fun i _=>HI.sum s fun j _=>B i j).add (N.mul (C^2))) fun x=>by
      --> x : Cf
      --> ⊢ 2 * C * ∑ i ∈ s, ψ x * pr χ ψ i x ≤ ∑ i ∈ s, ∑ i_1 ∈ s, pr χ ψ i x * pr χ ψ i_1 x + C ^ 2 * ψ x ^ 2
      rw [←sum_mul_sum,←mul_sum]; /-> ⊢ 2 * C * (ψ x * ∑ i ∈ s, pr χ ψ i x) ≤ (∑ i ∈ s, pr χ ψ i x) * ∑ j ∈ s, pr χ ψ j x + C ^ 2 * ψ x ^ 2 -/ nlinarith [sq_nonneg (C*ψ x-∑i∈s,pr χ ψ i x)]
    --> a : 2 * C * ∑ i ∈ s, ∫ (x : Cf), ψ x * pr χ ψ i x ≤ (∑ i ∈ s, ∑ i_1 ∈ s, ∫ (x : Cf), pr χ ψ i x * pr χ ψ i_1 x) + C ^ 2 * 1
    have b := sum_le_sum fun i p=>sum_le_sum fun j q=>D i j (k i p j q)
    --> b : ∑ i ∈ s, ∑ i_1 ∈ s, ∫ (x : Cf), pr χ ψ i x * pr χ ψ i_1 x ≤ ∑ i ∈ s, ∑ i_1 ∈ s, if i = i_1 then C * ∫ (x : Fin 14 → Space), ψ x * pr χ ψ i x else 0
    simp only [sum_ite_eq,sum_ite_mem,inter_self,←mul_sum] at b
    --> b : … ≤ C * ∑ i ∈ s, …
    nlinarith
  rw [←sum_filter_add_sum_filter_not univ (fun i:Fin 14=>i.val < 7),two_mul]
  --> ⊢ (∑ x with ↑x < 7, ∫ (x_1 : Fin 14 → Space), ψ x_1 * pr χ ψ x x_1) + ∑ x with ¬↑x < 7, ∫ (x_1 : Fin 14 → Space), ψ x_1 * pr χ ψ x x_1 ≤ C + C
  exact add_le_add (E _ (by grind)) (E _ (by grind))
lemma riesz (l:(Space → ℝ) → ℝ) (C:ℝ) (L:∀f g t,CC f → CC g → l (fun x=>f x+t*g x)=l f+t*l g) (B:∀f,CC f → 2*l f ≤ C+∫ x,f x^2) {e:ℝ} (p:0 < e) (e1:e < 1) :
    ∃χ,CC χ ∧ ∫ x,χ x^2 ≤ C ∧ ∀f,CC f → l f^2 ≤ (∫ x,χ x*f x)^2+e*∫ x,f x^2 := by
  have z : CC fun _:Space=>(0:ℝ) := ⟨continuous_const,HasCompactSupport.zero⟩
  --> z : CC fun x => 0
  have l0 : l (fun _=>0)=0 := by simpa using L _ _ 1 z z
  --> l0 : (l fun x => 0) = 0
  have C0 : 0 ≤ C := by simpa [l0] using B _ z
  have Q : ∀f g:Space → ℝ,∀t:ℝ,CC f → CC g → ∫ x,(f x+t*g x)^2=(∫ x,f x^2)+2*t*(∫ x,f x*g x)+t^2*∫ x,g x^2 := fun f g t a b=>
    (((a.sq.hi.add ((b.mul a.1).hi.mul (2*t))).add (b.sq.hi.mul (t^2))).to (fun x=>by ring) rfl).2
  have S : ∀f,CC f → l f^2 ≤ C*∫ x,f x^2 := fun f h=>by
    --> f : Space → ℝ;  h : CC f  ⊢ l f ^ 2 ≤ C * ∫ (x : Space), f x ^ 2
    have := discrim_le_zero (a:=∫ x,f x^2) (b:= -2*l f) (c:=C) fun t=>by
      --> t : ℝ  ⊢ 0 ≤ (∫ (x : Space), f x ^ 2) * (t * t) + -2 * l f * t + C
      have := B _ (z.add (h.mul (continuous_const (y:=t))))
      --> this : (2 * l fun x => 0 + t * f x) ≤ C + ∫ (x : Space), (0 + t * f x) ^ 2
      rw [L _ _ _ z h,Q _ _ _ z h] at this; simp [l0] at this; /-> this : 2 * (t * l f) ≤ C + t ^ 2 * ∫ (x : Space), f x ^ 2 -/ linarith
    --> this : discrim (∫ (x : Space), f x ^ 2) (-2 * l f) C ≤ 0
    unfold discrim at this; /-> this : (-2 * l f) ^ 2 - (4 * ∫ (x : Space), f x ^ 2) * C ≤ 0 -/ linarith
  let J (f:Space → ℝ) := 2*l f-∫ x,f x^2
  have JB : ∀a∈J '' {f|CC f},a ≤ C := by rintro _ ⟨f,h,rfl⟩; have := B f h; simp only [J]; /-> f : Space → ℝ;  h : f ∈ {f | CC f};  this : 2 * l f ≤ C + ∫ (x : Space), f x ^ 2  ⊢ 2 * l f - ∫ (x : Space), f x ^ 2 ≤ C -/ linarith
  obtain ⟨d,d0,de⟩ : ∃d:ℝ,0 < d ∧ e=(C+1)*d := ⟨e/(C+1),by positivity,by field_simp⟩
  obtain ⟨_,⟨g,hg,rfl⟩,k⟩ := exists_lt_of_lt_csSup (s:=J '' {f|CC f}) ⟨_,_,z,rfl⟩ (sub_lt_self _ (pow_pos d0 2))
  --> g : Space → ℝ;  hg : g ∈ {f | CC f};  k : sSup (J '' {f | CC f}) - d ^ 2 < J g
  obtain ⟨χ,c,a,b⟩ : ∃χ,CC χ ∧ l χ=(∫ x,χ x^2) ∧ J g ≤ J χ := by
    have s := S g hg
    --> s : l g ^ 2 ≤ C * ∫ (x : Space), g x ^ 2
    rcases (show 0 ≤ ∫ x,g x^2 by positivity).eq_or_lt with n|n
    --> n : 0 = ∫ (x : Space), g x ^ 2
    · rw [←n] at s; /-> s : l g ^ 2 ≤ C * 0 -/ exact ⟨g,hg,by nlinarith,le_rfl⟩
    --> n : 0 < ∫ (x : Space), g x ^ 2
    obtain ⟨t,ht⟩ : ∃t,l g=t*∫ x,g x^2 := ⟨l g/∫ x,g x^2,by field_simp⟩
    refine ⟨_,z.add (hg.mul (continuous_const (y:=t))),?_⟩
    --> ⊢ (l fun x => 0 + t * g x) = ∫ (x : Space), (0 + t * g x) ^ 2 ∧ J g ≤ J fun x => 0 + t * g x
    simp only [J]; rw [L _ _ _ z hg,Q _ _ _ z hg]; simp [l0,ht]
    --> ⊢ t * (t * ∫ (x : Space), g x ^ 2) = t ^ 2 * ∫ (x : Space), g x ^ 2 ∧ 2 * (t * ∫ (x : Space), g x ^ 2) ≤ (2 * (t * (t * ∫ (x : Space), g x ^ 2)) - t ^ 2 * ∫ (x : Space), g x ^ 2) + ∫ (x : Space), g x ^ 2
    constructor <;> nlinarith [mul_nonneg n.le (sq_nonneg (t-1))]
  refine ⟨χ,c,by linarith [B χ c],fun f h=>?_⟩
  --> f : Space → ℝ;  h : CC f
  have := discrim_le_zero (a:=∫ x,f x^2) (b:=2*((∫ x,χ x*f x)-l f)) (c:=d^2) fun t=>by
    --> t : ℝ  ⊢ 0 ≤ (∫ (x : Space), f x ^ 2) * (t * t) + 2 * ((∫ (x : Space), χ x * f x) - l f) * t + d ^ 2
    have := le_csSup ⟨C,JB⟩ ⟨_,c.add (h.mul (continuous_const (y:=t))),rfl⟩
    --> this : (J fun x => χ x + t * f x) ≤ sSup (J '' {f | CC f})
    generalize sSup (J '' _)=M at *
    --> M : ℝ;  k : M - d ^ 2 < J g;  this : (J fun x => χ x + t * f x) ≤ M
    simp only [J] at this k b; rw [L _ _ _ c h,Q _ _ _ c h] at this; /-> b : 2 * l g - ∫ (x : Space), g x ^ 2 ≤ 2 * l χ - ∫ (x : Space), χ x ^ 2;  k : M - d ^ 2 < 2 * l g - ∫ (x : Space), g x ^ 2;  this : 2 * (l χ + t * l f) - (((∫ (x : Space), χ x ^ 2) + 2 * t * ∫ (x : Space), χ x * f x) + t ^ 2 * ∫ (x : Space), f x ^ 2) ≤ M -/ linarith
  --> this : discrim (∫ (x : Space), f x ^ 2) (2 * ((∫ (x : Space), χ x * f x) - l f)) (d ^ 2) ≤ 0
  unfold discrim at this
  --> this : (2 * ((∫ (x : Space), χ x * f x) - l f)) ^ 2 - (4 * ∫ (x : Space), f x ^ 2) * d ^ 2 ≤ 0
  rw [de]; apply le_of_mul_le_mul_left _ d0
  --> ⊢ d * l f ^ 2 ≤ d * ((∫ (x : Space), χ x * f x) ^ 2 + (C + 1) * d * ∫ (x : Space), f x ^ 2)
  linear_combination this/4+d^2*S f h+sq_nonneg (d*l f-(l f-∫ x,χ x*f x))+d*sq_nonneg (l f-∫ x,χ x*f x)
lemma lift {ι:Type} (s:Finset ι) (l:ι → (Space → ℝ) → ℝ) (C:ι → ℝ) (L:∀k f g t,CC f → CC g → l k (fun x=>f x+t*g x)=l k f+t*l k g) (B:∀k∈s,∀f,CC f → 2*l k f ≤ C k+∫ x,f x^2)
    {V:Space → ℝ} (cV:Continuous V) (a:ℝ) (H:∀f,Test f → 0 ≤ a*(∫ x,kin f x)+(∫ x,V x*f x^2)+∑k∈s,l k f^2) {ψ} (h:Test ψ) (P:Pauli 7 ψ) (N:HI (fun x=>ψ x^2) 1) :
    0 ≤ a*(∑i,∫ x,Kin ψ i x)+(∑i,∫ x,V (x i)*ψ x^2)+2*∑k∈s,C k := by
  refine ge_of_tendsto (x:=nhdsWithin (0:ℝ) (Set.Ioi 0)) (f:=fun e=>a*(∑i,∫ x,Kin ψ i x)+(∑i,∫ x,V (x i)*ψ x^2)+∑k∈s,(2*(C k+e)+14*e)) (tendsto_nhdsWithin_of_tendsto_nhds (Continuous.tendsto' (by fun_prop) _ _ (by simp [mul_sum]))) ?_
  --> ⊢ ∀ᶠ (c : ℝ) in nhdsWithin 0 (Set.Ioi 0), 0 ≤ … + ∑ k ∈ s, (2 * (C k + c) + 14 * c)
  filter_upwards [Ioo_mem_nhdsGT (one_pos (α:=ℝ))] with e ⟨p,q⟩
  --> e : ℝ;  p : 0 < e;  q : e < 1  ⊢ 0 ≤ … + ∑ k ∈ s, (2 * (C k + e) + 14 * e)
  choose! χ c u v using fun k m=>riesz (l k) (C k) (L k) (B k m) p q
  --> χ : ι → Space → ℝ;  c : ∀ k ∈ s, CC (χ k);  u : ∀ k ∈ s, ∫ (x : Space), χ k x ^ 2 ≤ C k
  --> v : ∀ k ∈ s, ∀ (f : Space → ℝ), CC f → l k f ^ 2 ≤ (∫ (x : Space), χ k x * f x) ^ 2 + e * ∫ (x : Space), f x ^ 2
  have A := sum_nonneg (s:=univ) fun i _=>((((slice i (h.Kin i).hi.1).mul a).add (slice i (h.cc.sq.mul (g:=fun x=>V (x i)) (by fun_prop)).hi.1)).add (HI.sum s fun k m=>(slice i ((pr_cc (c k m) h.cc i).mul h.cc.1).hi.1).add ((slice i N.1).mul e))).nn fun r=>by
    --> i : Fin 14;  x✝ : i ∈ univ;  r : Rf
    --> ⊢ 0 ≤ ((a * ∫ (y : Space), Kin ψ i (update ((ins i) (0, r)) i y)) + ∫ (y : Space), V (update ((ins i) (0, r)) i y i) * ψ (update ((ins i) (0, r)) i y) ^ 2) + ∑ i_1 ∈ s, ((∫ (y : Space), ψ (update ((ins i) (0, r)) i y) * pr (χ i_1) ψ i (update ((ins i) (0, r)) i y)) + e * ∫ (y : Space), ψ (update ((ins i) (0, r)) i y) ^ 2)
    simp only [pr_s,update_self,Kin_up h]
    --> ⊢ 0 ≤ ((a * ∫ (y : Space), kin (fun y => ψ (update ((ins i) (0, r)) i y)) y) + ∫ (y : Space), V y * ψ (update ((ins i) (0, r)) i y) ^ 2) + ∑ x ∈ s, ((∫ (y : Space), χ x y * ψ (update ((ins i) (0, r)) i y)) ^ 2 + …)
    refine (H _ (h.up (ins i (0,r)) i)).trans ?_
    --> ⊢ ((a * ∫ (x : Space), kin … x) + ∫ (x : Space), V x * ψ (update ((ins i) (0, r)) i x) ^ 2) + ∑ k ∈ s, (l k fun y => ψ (update ((ins i) (0, r)) i y)) ^ 2 ≤ ((a * ∫ (y : Space), kin (fun y => ψ (update ((ins i) (0, r)) i y)) y) + …) + …
    gcongr with k m; /-> k : ι;  m : k ∈ s  ⊢ … ≤ (∫ (y : Space), χ k y * ψ (update ((ins i) (0, r)) i y)) ^ 2 + … -/ exact v k m _ (h.up _ i).cc
  --> A : 0 ≤ ∑ i, (((a * ∫ (x : Cf), Kin ψ i x) + ∫ (x : Cf), V (x i) * ψ x ^ 2) + ∑ i_1 ∈ s, ((∫ (x : Cf), ψ x * pr (χ i_1) ψ i x) + e * ∫ (x : Cf), ψ x ^ 2))
  rw [sum_add_distrib,sum_add_distrib,←mul_sum,sum_comm (t:=s)] at A
  --> A : 0 ≤ ((a * ∑ i, ∫ (x : Cf), Kin ψ i x) + ∑ x, ∫ (x_1 : Cf), V (x_1 x) * ψ x_1 ^ 2) + ∑ y ∈ s, ∑ x, ((∫ (x_1 : Cf), ψ x_1 * pr (χ y) ψ x x_1) + e * ∫ (x : Cf), ψ x ^ 2)
  refine A.trans (add_le_add le_rfl (sum_le_sum fun k m=>?_))
  --> k : ι;  m : k ∈ s
  --> ⊢ ∑ x, ((∫ (x_1 : Cf), ψ x_1 * pr (χ k) ψ x x_1) + e * ∫ (x : Cf), ψ x ^ 2) ≤ 2 * (C k + e) + 14 * e
  rw [sum_add_distrib]
  --> ⊢ (∑ x, ∫ (x_1 : Cf), ψ x_1 * pr (χ k) ψ x x_1) + ∑ x, e * ∫ (x : Cf), ψ x ^ 2 ≤ 2 * (C k + e) + 14 * e
  exact add_le_add (fermi (c k m) h.cc P N (by linarith [u k m]) (by linarith [u k m,show 0 ≤ ∫ x,χ k x^2 by positivity])) (by simp [N.2])
lemma cutoff (V Ψ:Cf → ℝ) (H:∀ψ:Cf → ℝ,ContDiff ℝ (⊤:ℕ∞) ψ → HasCompactSupport ψ → Pauli 7 ψ → 0 ≤ ∫ x,(1/2*∑i,Kin ψ i x+V x*ψ x^2))
    (c:ContDiff ℝ (⊤:ℕ∞) Ψ) (P:Pauli 7 Ψ) (N:Integrable fun x=>Ψ x^2) (T:∀i k,Integrable fun x=>Dv Ψ (Pi.single i (ee k)) x^2) (I:Integrable fun x=>V x*Ψ x^2) :
    0 ≤ 1/2*(∑i,∑k,∫ x,Dv Ψ (Pi.single i (ee k)) x^2)+∫ x,V x*Ψ x^2 := by
  obtain ⟨B,b1,b2,b3,b4⟩ : ∃B:Cf → ℝ,ContDiff ℝ (⊤:ℕ∞) B ∧ HasCompactSupport B ∧ B 0=1 ∧ ∀x (σ:Equiv.Perm (Fin 14)),B (x∘σ)=B x := by
    let b : ContDiffBump (0:Space) := default
    refine ⟨fun x=>∏i,b (x i),contDiff_prod fun i _=>b.contDiff.comp (by fun_prop),.intro (isCompact_univ_pi fun _=>b.hasCompactSupport) fun x h=>?_,prod_eq_one fun _ _=>b.one_of_mem_closedBall (by simp [b.rIn_pos.le]),fun x σ=>Equiv.prod_comp σ fun i=>b (x i)⟩
    --> x : Cf;  h : x ∉ Set.univ.pi fun x => tsupport ↑b  ⊢ ∏ i, ↑b (x i) = 0
    obtain ⟨i,h⟩ := not_forall.1 (mt Set.mem_univ_pi.2 h)
    --> i : Fin 14;  h : x i ∉ tsupport ↑b
    exact prod_eq_zero (mem_univ i) (image_eq_zero_of_notMem_tsupport h)
  have tb : Test B := ⟨b1.of_le (by simp),b2⟩
  have c1 : ContDiff ℝ 1 Ψ := c.of_le (by simp)
  have L : ∀{b F:Cf → ℝ},CC b → Integrable F → ∃g:ℝ → ℝ,Continuous g ∧ g 0=b 0*(∫ x,F x) ∧ ∀t:ℝ,HI (fun x=>b (t•x)*F x) (g t) := by
    intro b F ⟨p,q⟩ i
    --> b F : Cf → ℝ;  p : Continuous b;  q : HasCompactSupport b;  i : Integrable F volume
    obtain ⟨C,k⟩ := p.bounded_above_of_compact_support q
    --> C : ℝ;  k : ∀ (x : Cf), ‖b x‖ ≤ C
    have j := fun t:ℝ=>i.bdd_mul (f:=fun x=>b (t•x)) (Continuous.aestronglyMeasurable (by fun_prop)) (ae_of_all _ fun _=>k _)
    --> j : ∀ (t : ℝ), Integrable (fun x => b (t • x) * F x) volume
    exact ⟨_,continuous_of_dominated (fun t=>(j t).1) (fun t=>ae_of_all _ fun x=>by rw [norm_mul]; gcongr; exact k _) (i.norm.const_mul C) (ae_of_all _ fun x=>by fun_prop),by simp [integral_const_mul],fun t=>.of (j t)⟩
  have M : ∀i k,∃g:ℝ → ℝ,Continuous g ∧ g 0=(∫ x,Dv Ψ (Pi.single i (ee k)) x^2) ∧ ∀t:ℝ,HI (fun x=>Dv (fun x=>B (t•x)*Ψ x) (Pi.single i (ee k)) x^2) (g t) := by
    intro i k; have T := T i k; generalize (Pi.single i (ee k):Cf)=v at *
    --> i : Fin 14;  k : Fin 3;  v : Fin 14 → Space;  T : Integrable (fun x => Dv Ψ v x ^ 2) volume
    --> ⊢ ∃ g, Continuous g ∧ g 0 = ∫ (x : Cf), Dv Ψ v x ^ 2 ∧ ∀ (t : ℝ), HI (fun x => Dv (fun x => B (t • x) * Ψ x) v x ^ 2) (g t)
    obtain ⟨f,f1,f2,f3⟩ := L (tb.d v).sq N
    --> f : ℝ → ℝ;  f1 : Continuous f;  f2 : f 0 = Dv B v 0 ^ 2 * ∫ (x : Cf), Ψ x ^ 2
    --> f3 : ∀ (t : ℝ), HI (fun x => Dv B v (t • x) ^ 2 * Ψ x ^ 2) (f t)
    obtain ⟨g,g1,g2,g3⟩ := L tb.cc.sq T
    --> g : ℝ → ℝ;  g1 : Continuous g;  g2 : g 0 = B 0 ^ 2 * ∫ (x : Cf), Dv Ψ v x ^ 2
    --> g3 : ∀ (t : ℝ), HI (fun x => B (t • x) ^ 2 * Dv Ψ v x ^ 2) (g t)
    obtain ⟨h,h1,h2,h3⟩ := L ((tb.d v).mul tb.cc.1) (F:=fun x=>Ψ x*Dv Ψ v x) ((N.add T).mono' (c.continuous.mul (Dv_c c1 v)).aestronglyMeasurable (ae_of_all _ fun x=>by
      --> x : Cf  ⊢ ‖Ψ x * Dv Ψ v x‖ ≤ ((fun x => Ψ x ^ 2) + fun x => Dv Ψ v x ^ 2) x
      simp only [Pi.add_apply,norm_eq_abs,abs_le]; /-> ⊢ -(Ψ x ^ 2 + Dv Ψ v x ^ 2) ≤ Ψ x * Dv Ψ v x ∧ Ψ x * Dv Ψ v x ≤ Ψ x ^ 2 + Dv Ψ v x ^ 2 -/ constructor <;> nlinarith [sq_nonneg (Ψ x-Dv Ψ v x),sq_nonneg (Ψ x+Dv Ψ v x)]))
    --> h : ℝ → ℝ;  h1 : Continuous h;  h2 : h 0 = B 0 * Dv B v 0 * ∫ (x : Cf), Ψ x * Dv Ψ v x
    --> h3 : ∀ (t : ℝ), HI (fun x => B (t • x) * Dv B v (t • x) * (Ψ x * Dv Ψ v x)) (h t)
    refine ⟨fun t=>t^2*f t+g t+2*t*h t,by fun_prop,by simp [g2,b3],fun t=>((((f3 t).mul _).add (g3 t)).add ((h3 t).mul _)).to (fun x=>?_) rfl⟩
    --> t : ℝ;  x : Cf
    --> ⊢ … = t ^ 2 * (Dv B v (t • x) ^ 2 * Ψ x ^ 2) + B (t • x) ^ 2 * Dv Ψ v x ^ 2 + 2 * t * (B (t • x) * Dv B v (t • x) * (Ψ x * Dv Ψ v x))
    have d := tb.df; have := Dv_aff d 0 t v x; simp only [zero_add] at this
    --> d : Differentiable ℝ B;  this : Dv (fun x => B (t • x)) v x = t * Dv B v (t • x)
    rw [Dv_mul (by fun_prop) (c1.differentiable one_ne_zero),this]; /-> ⊢ (t * Dv B v (t • x) * Ψ x + B (t • x) * Dv Ψ v x) ^ 2 = … -/ ring
  choose g g1 g2 g3 using M
  --> g : Fin 14 → Fin 3 → ℝ → ℝ;  g1 : ∀ (i : Fin 14) (k : Fin 3), Continuous (g i k)
  --> g2 : ∀ (i : Fin 14) (k : Fin 3), g i k 0 = ∫ (x : Cf), Dv Ψ (Pi.single i (ee k)) x ^ 2
  --> g3 : ∀ (i : Fin 14) (k : Fin 3) (t : ℝ), HI (fun x => Dv (fun x => B (t • x) * Ψ x) (Pi.single i (ee k)) x ^ 2) (g i k t)
  obtain ⟨f,f1,f2,f3⟩ := L tb.cc.sq I
  --> f : ℝ → ℝ;  f1 : Continuous f;  f2 : f 0 = B 0 ^ 2 * ∫ (x : Cf), V x * Ψ x ^ 2
  --> f3 : ∀ (t : ℝ), HI (fun x => B (t • x) ^ 2 * (V x * Ψ x ^ 2)) (f t)
  refine ge_of_tendsto (x:=nhdsWithin (0:ℝ) (Set.Ioi 0)) (f:=fun t=>1/2*∑i,∑k,g i k t+f t) (tendsto_nhdsWithin_of_tendsto_nhds (Continuous.tendsto' (by fun_prop) _ _ (by simp [g2,f2,b3]))) (eventually_nhdsWithin_of_forall fun t p=>?_)
  --> t : ℝ;  p : t ∈ Set.Ioi 0  ⊢ 0 ≤ 1 / 2 * ∑ i, ∑ k, g i k t + f t
  refine (H (fun x=>B (t•x)*Ψ x) (by fun_prop) (b2.comp_smul (ne_of_gt p)).mul_right fun i j a b x=>?_).trans_eq ((((HI.sum univ fun i _=>HI.sum univ fun k _=>g3 i k t).mul _).add (f3 t)).to (fun x=>by simp only [Kin]; ring) rfl).2
  --> i j : Fin 14;  a : i ≠ j;  b : ↑i < 7 ↔ ↑j < 7;  x : Fin 14 → Space
  --> ⊢ (fun x => B (t • x) * Ψ x) (x ∘ ⇑(Equiv.swap i j)) = -(fun x => B (t • x) * Ψ x) x
  simp only []; rw [P i j a b,←b4 (t•x) (Equiv.swap i j),mul_neg]; /-> ⊢ -(B (t • x ∘ ⇑(Equiv.swap i j)) * Ψ x) = -(B ((t • x) ∘ ⇑(Equiv.swap i j)) * Ψ x) -/ rfl
def ax (z:ℝ) : Space := !₂[0,0,z]
lemma ax_n (x:Space) (z) : ‖x-ax z‖^2=x 0^2+x 1^2+(x 2-z)^2 := by simp [nsq,ax]
def Pot (y:ℕ) (x:Cf) := ∑i,∑j∈Iio i,1/‖x i-x j‖-∑i,∑c∈range 4,ch 1 c/‖x i-ax (pz y c)‖
lemma Pot_hi {ψ:Cf → ℝ} {y} {a:Fin 14 → Fin 14 → ℝ} {b:Fin 14 → Space → ℝ} (A:∀i j,j≠i → HI (fun x=>ψ x^2/‖x i-x j‖) (a i j)) (B:∀i c,HI (fun x=>ψ x^2/‖x i-c‖) (b i c)) :
    HI (fun x=>Pot y x*ψ x^2) (∑i,∑j∈Iio i,a i j-∑i,∑c∈range 4,ch 1 c*b i (ax (pz y c))) :=
  ((HI.sum univ fun i _=>HI.sum _ fun j p=>A i j (mem_Iio.1 p).ne).sub (HI.sum univ fun i _=>HI.sum _ fun c _=>(B i _).mul _)).to (fun x=>by simp only [Pot,sub_mul,sum_mul]; congr! 3 <;> ring) rfl
def LB (y:ℕ) (E:ℝ) := ∀ψ:Cf → ℝ,ContDiff ℝ (⊤:ℕ∞) ψ → HasCompactSupport ψ → Pauli 7 ψ → 0 ≤ ∫ x,(1/2*∑i,Kin ψ i x+(Pot y x-E)*ψ x^2)
abbrev Same (i j:Fin 14) := i.val < 7↔j.val < 7
abbrev Pm := Equiv.Perm (Fin 14)
def sg (σ:Pm) : ℝ := (Equiv.Perm.sign σ:ℤ)
lemma sg2 (σ) : sg σ*sg σ=1 := by unfold sg; rcases Int.units_eq_one_or (Equiv.Perm.sign σ) with h|h <;> simp [h]
lemma sgs (σ:Pm) {i j} (n:i≠j) : sg (σ*Equiv.swap i j)= -sg σ := by simp [sg,n]
lemma exG : ∃S:Finset Pm,∀σ,σ∈S↔∀i,Same (σ i) i := ⟨(Set.toFinite {σ:Pm|∀i,Same (σ i) i}).toFinset,fun _=>Set.Finite.mem_toFinset _⟩
lemma slater (y E) (H:LB y E) (φ:Fin 14 → Space → ℝ) (c:∀a,ContDiff ℝ (⊤:ℕ∞) (φ a)) (n:∀a b,Nice fun x=>φ a x*φ b x)
    (o:∀a b,Same a b → ∫ x,φ a x*φ b x=if a=b then 1 else 0) (t:∀a b k,Integrable fun x=>Dv (φ a) (ee k) x*Dv (φ b) (ee k) x)
    (g:Fin 14 → Fin 14 → Fin 14 → Fin 14 → ℝ) (hg:∀a b c d,HI (fun y=>φ c y*φ d y*∫ x,φ a x*φ b x/‖x-y‖) (g a b c d)) (sy:∀a b c d,g a b c d=g c d a b) :
    E ≤ ∑a,(1/2*(∑k,∫ x,Dv (φ a) (ee k) x*Dv (φ a) (ee k) x)-∑c∈range 4,ch 1 c*∫ x,φ a x*φ a x/‖x-ax (pz y c)‖)+(∑a,∑b,(g a a b b-if Same a b then g a b b a else 0))/2 := by
  obtain ⟨S,hS⟩ := exG
  --> S : Finset Pm;  hS : ∀ (σ : Pm), σ ∈ S ↔ ∀ (i : Fin 14), Same (σ i) i
  have O : ∀σ∈S,∀τ∈S,∀s:Finset (Fin 14),∏k∈s,∫ x,φ (σ k) x*φ (τ k) x=if ∀k∈s,σ k=τ k then 1 else 0 := fun σ p τ q s=>by
    --> σ : Pm;  p : σ ∈ S;  τ : Pm;  q : τ ∈ S;  s : Finset (Fin 14)
    --> ⊢ ∏ k ∈ s, ∫ (x : Space), φ (σ k) x * φ (τ k) x = if ∀ k ∈ s, σ k = τ k then 1 else 0
    rw [prod_congr rfl fun k _=>o (σ k) (τ k) (((hS σ).1 p k).trans ((hS τ).1 q k).symm),]
    --> ⊢ (∏ k ∈ s, if σ k = τ k then 1 else 0) = if ∀ k ∈ s, σ k = τ k then 1 else 0
    split_ifs with h
    --> h : ∀ k ∈ s, σ k = τ k  ⊢ (∏ k ∈ s, if σ k = τ k then 1 else 0) = 1
    · exact prod_eq_one fun k m=>if_pos (h k m)
    --> h : ¬∀ k ∈ s, σ k = τ k  ⊢ (∏ k ∈ s, if σ k = τ k then 1 else 0) = 0
    · push Not at h; obtain ⟨k,m,e⟩ := h; /-> k : Fin 14;  m : k ∈ s;  e : σ k ≠ τ k -/ exact prod_eq_zero m (if_neg e)
  have sw : ∀σ∈S,∀i j,σ*Equiv.swap i j∈S↔Same i j := fun σ p i j=>by
    --> σ : Pm;  p : σ ∈ S;  i j : Fin 14  ⊢ σ * Equiv.swap i j ∈ S ↔ Same i j
    have p := (hS σ).1 p; rw [hS]; simp only [Equiv.Perm.mul_apply,Equiv.swap_apply_def,Same] at p ⊢
    --> p : ∀ (i : Fin 14), ↑(σ i) < 7 ↔ ↑i < 7
    --> ⊢ (∀ (i_1 : Fin 14), ↑(σ (if i_1 = i then j else if i_1 = j then i else i_1)) < 7 ↔ ↑i_1 < 7) ↔ (↑i < 7 ↔ ↑j < 7)
    simp only [p]; clear * -
    --> ⊢ (∀ (i_1 : Fin 14), ↑(if i_1 = i then j else if i_1 = j then i else i_1) < 7 ↔ ↑i_1 < 7) ↔ (↑i < 7 ↔ ↑j < 7)
    exact ⟨fun h=>by simpa using (h i).symm,fun h k=>by split_ifs with a b <;> simp_all⟩
  have two : ∀(σ τ:Pm) i j,(∀k∈(univ.erase i).erase j,σ k=τ k)↔τ=σ∨τ=σ*Equiv.swap i j := fun σ τ i j=>by
    --> σ τ : Pm;  i j : Fin 14  ⊢ (∀ k ∈ (univ.erase i).erase j, σ k = τ k) ↔ τ = σ ∨ τ = σ * Equiv.swap i j
    obtain ⟨a,ha⟩ := σ.surjective (τ i); obtain ⟨b,hb⟩ := σ.surjective (τ j)
    --> a : Fin 14;  ha : σ a = τ i;  b : Fin 14;  hb : σ b = τ j
    have I := τ.injective
    --> I : Injective ⇑τ
    simp only [mem_erase,mem_univ,and_true,Equiv.ext_iff,Equiv.Perm.mul_apply,Equiv.swap_apply_def]
    --> ⊢ (∀ (k : Fin 14), k ≠ j ∧ k ≠ i → σ k = τ k) ↔ (∀ (x : Fin 14), τ x = σ x) ∨ ∀ (x : Fin 14), τ x = σ (if x = i then j else if x = j then i else x)
    clear * - ha hb I
    constructor
    --> ⊢ (∀ (k : Fin 14), k ≠ j ∧ k ≠ i → σ k = τ k) → (∀ (x : Fin 14), τ x = σ x) ∨ ∀ (x : Fin 14), τ x = σ (if x = i then j else if x = j then i else x)
    · intro h; have := h a; have := h b
      --> h : ∀ (k : Fin 14), k ≠ j ∧ k ≠ i → σ k = τ k;  this✝ : a ≠ j ∧ a ≠ i → σ a = τ a
      --> this : b ≠ j ∧ b ≠ i → σ b = τ b
      by_cases e:a=i
      --> e : a = i
      · left; /-> ⊢ ∀ (x : Fin 14), τ x = σ x -/ grind
      --> e : ¬a = i
      · right; /-> ⊢ ∀ (x : Fin 14), τ x = σ (if x = i then j else if x = j then i else x) -/ grind
    --> ⊢ ((∀ (x : Fin 14), τ x = σ x) ∨ …) → ∀ (k : Fin 14), k ≠ j ∧ k ≠ i → σ k = τ k
    · grind
  have SQ : ∀(F:Pm → Cf → ℝ) (d:Cf → ℝ) (m:Pm → Pm → ℝ),(∀σ τ,HI (fun x=>F σ x*F τ x/d x) (m σ τ)) → HI (fun x=>(∑σ∈S,sg σ*F σ x)^2/d x) (∑σ∈S,∑τ∈S,sg σ*sg τ*m σ τ) := fun F d m h=>
    (HI.sum S fun σ _=>HI.sum S fun τ _=>(h σ τ).mul _).to (fun x=>by rw [sq,sum_mul_sum]; simp only [sum_div]; exact sum_congr rfl fun _ _=>sum_congr rfl fun _ _=>by ring) rfl
  have one : ∀i (u:Fin 14 → Space → ℝ) (d:Space → ℝ),(∀a b,Integrable fun x=>u a x*u b x/d x) → HI (fun x:Cf=>(∑σ∈S,sg σ*(u (σ i) (x i)*∏k∈univ.erase i,φ (σ k) (x k)))^2/d (x i)) (∑σ∈S,∫ x,u (σ i) x*u (σ i) x/d x) := by
    intro i u d I
    --> i : Fin 14;  u : Fin 14 → Space → ℝ;  d : Space → ℝ
    --> I : ∀ (a b : Fin 14), Integrable (fun x => u a x * u b x / d x) volume
    refine (SQ (fun σ x=>u (σ i) (x i)*∏k∈univ.erase i,φ (σ k) (x k)) (fun x=>d (x i)) _ fun σ τ=>(prodm i _ _ (fun k=>(n (σ k) (τ k)).2.1) (I (σ i) (τ i))).to (fun x=>by rw [prod_mul_distrib]; ring) rfl).to (fun _=>rfl) (sum_congr rfl fun σ p=>?_)
    --> σ : Pm;  p : σ ∈ S
    --> ⊢ … = ∑ τ ∈ S, sg σ * sg τ * ((∫ (y : Space), u (σ i) y * u (τ i) y / d y) * ∏ k ∈ univ.erase i, ∫ (y : Space), φ (σ k) y * φ (τ k) y)
    rw [sum_eq_single_of_mem σ p,O σ p σ p,sg2]; /-> ⊢ … = 1 * ((∫ (y : Space), u (σ i) y * u (σ i) y / d y) * if ∀ k ∈ univ.erase i, σ k = σ k then 1 else 0) -/ simp
    --> ⊢ ∀ b ∈ S, b ≠ σ → sg σ * sg b * ((∫ (y : Space), u (σ i) y * u (b i) y / d y) * ∏ k ∈ univ.erase i, ∫ (y : Space), φ (σ k) y * φ (b k) y) = 0
    intro τ q e; rw [O σ p τ q,if_neg]; /-> τ : Pm;  q : τ ∈ S;  e : τ ≠ σ  ⊢ sg σ * sg τ * ((∫ (y : Space), u (σ i) y * u (τ i) y / d y) * 0) = 0 -/ simp
    --> τ : Pm;  q : τ ∈ S;  e : τ ≠ σ  ⊢ ¬∀ k ∈ univ.erase i, σ k = τ k
    rw [←erase_idem,two]; /-> ⊢ ¬(τ = σ ∨ τ = σ * Equiv.swap i i) -/ simpa [←Equiv.Perm.one_def] using e
  let Ψ (x:Cf) := ∑σ∈S,sg σ*∏k,φ (σ k) (x k)
  have pe : ∀i (x:Cf),Ψ x=∑σ∈S,sg σ*(φ (σ i) (x i)*∏k∈univ.erase i,φ (σ k) (x k)) := fun i x=>sum_congr rfl fun σ _=>by rw [←mul_prod_erase univ _ (mem_univ i)]
  have cΨ : ContDiff ℝ (⊤:ℕ∞) Ψ := ContDiff.sum fun σ _=>contDiff_const.mul (contDiff_prod fun k _=>(c _).comp (by fun_prop))
  have N : HI (fun x=>Ψ x^2) (∑σ∈S,1) := (one 0 φ (fun _=>1) fun a b=>(n a b).2.1.div_const 1).to (fun x=>by rw [pe 0,div_one]) (by simp [o])
  have T : ∀i k,HI (fun x=>Dv Ψ (Pi.single i (ee k)) x^2) (∑σ∈S,∫ x,Dv (φ (σ i)) (ee k) x*Dv (φ (σ i)) (ee k) x) := fun i k=>
    (one i _ (fun _=>1) fun a b=>(t a b k).div_const 1).to (fun x=>by
      --> i : Fin 14;  k : Fin 3;  x : Cf
      --> ⊢ Dv Ψ (Pi.single i (ee k)) x ^ 2 = (∑ σ ∈ S, sg σ * (Dv (φ (σ i)) (ee k) (x i) * ∏ k ∈ univ.erase i, φ (σ k) (x k))) ^ 2 / 1
      rw [div_one]; congr 1; apply Dv_e (cΨ.differentiable (by simp)); simp only [pe i]
      --> ⊢ HasDerivAt (fun t => ∑ σ ∈ S, sg σ * (φ (σ i) ((x + t • Pi.single i (ee k)) i) * ∏ k_1 ∈ univ.erase i, φ (σ k_1) ((x + t • Pi.single i (ee k)) k_1))) … 0
      refine HasDerivAt.fun_sum fun σ _=>HasDerivAt.const_mul _ (((Dv_l ((c _).differentiable (by simp)) _ _).mul_const _).congr_of_eventuallyEq (.of_forall fun t=>?_))
      --> σ : Pm;  x✝ : σ ∈ S;  t : ℝ
      --> ⊢ (fun t => … * …) t = (fun y => φ (σ i) (x i + y • ee k) * ∏ k ∈ univ.erase i, φ (σ k) (x k)) t
      simp only []; congr 1; simp; exact prod_congr rfl fun j p=>by simp [ne_of_mem_erase p]) (by simp)
  let J (a b) := g a a b b-if Same a b then g a b b a else 0
  have A : ∀i j,j≠i → HI (fun x=>Ψ x^2/‖x i-x j‖) (∑σ∈S,J (σ i) (σ j)) := by
    intro i j e
    --> i j : Fin 14;  e : j ≠ i
    refine (SQ (fun σ x=>∏k,φ (σ k) (x k)) (fun x=>‖x i-x j‖) _ fun σ τ=>(prod2 e _ (fun k=>n (σ k) (τ k)) (hg _ _ _ _).1).to (fun x=>by rw [prod_mul_distrib]) rfl).to (fun _=>rfl) (sum_congr rfl fun σ p=>?_)
    --> σ : Pm;  p : σ ∈ S
    --> ⊢ J (σ i) (σ j) = ∑ τ ∈ S, sg σ * sg τ * ((DD (fun x => φ (σ i) x * φ (τ i) x) fun x => φ (σ j) x * φ (τ j) x) * ∏ k ∈ (univ.erase i).erase j, ∫ (y : Space), φ (σ k) y * φ (τ k) y)
    symm; trans ∑τ∈S,((if τ=σ then g (σ i) (σ i) (σ j) (σ j) else 0)-if τ=σ*Equiv.swap i j then g (σ i) (σ j) (σ j) (σ i) else 0)
    --> ⊢ … = ∑ τ ∈ S, ((if τ = σ then g (σ i) (σ i) (σ j) (σ j) else 0) - if τ = σ * Equiv.swap i j then g (σ i) (σ j) (σ j) (σ i) else 0)
    · refine sum_congr rfl fun τ q=>?_
      --> τ : Pm;  q : τ ∈ S
      --> ⊢ sg σ * sg τ * ((DD (fun x => φ (σ i) x * φ (τ i) x) fun x => φ (σ j) x * φ (τ j) x) * ∏ k ∈ (univ.erase i).erase j, ∫ (y : Space), φ (σ k) y * φ (τ k) y) = (if τ = σ then g (σ i) (σ i) (σ j) (σ j) else 0) - if τ = σ * Equiv.swap i j then g (σ i) (σ j) (σ j) (σ i) else 0
      rw [O σ p τ q,DD,(hg _ _ _ _).2]; simp only [two]
      --> ⊢ sg σ * sg τ * (g (σ i) (τ i) (σ j) (τ j) * if τ = σ ∨ τ = σ * Equiv.swap i j then 1 else 0) = …
      by_cases a:τ=σ
      --> a : τ = σ
      · simp [a,sg2,e.symm]
      --> a : ¬τ = σ
      by_cases b:τ=σ*Equiv.swap i j
      --> b : τ = σ * Equiv.swap i j
      · simp [b,sg2,sgs σ e.symm,e.symm]
      --> b : ¬τ = σ * Equiv.swap i j
      · simp [a,b]
    --> ⊢ ∑ τ ∈ S, ((if τ = σ then g (σ i) (σ i) (σ j) (σ j) else 0) - if τ = σ * Equiv.swap i j then g (σ i) (σ j) (σ j) (σ i) else 0) = J (σ i) (σ j)
    have := (hS σ).1 p; simp only [Same] at this
    --> this : ∀ (i : Fin 14), ↑(σ i) < 7 ↔ ↑i < 7
    simp only [sum_sub_distrib,sum_ite_eq',p,sw σ p,if_true,J,Same,this]
  have V := ((Pot_hi (y:=y) A fun i c=>(one i φ _ fun a b=>(n a b).ci c).to (fun x=>by rw [pe i]) rfl).sub (N.mul E)).to (fun x=>sub_mul _ _ _) rfl
  --> V : HI (fun x => (Pot y x - E) * Ψ x ^ 2) ((∑ i, ∑ j < i, ∑ σ ∈ S, J (σ i) (σ j) - ∑ i, ∑ c ∈ range 4, ch 1 c * ∑ σ ∈ S, ∫ (x : Space), φ (σ i) x * φ (σ i) x / ‖x - ax (pz y c)‖) - E * ∑ σ ∈ S, 1)
  have R := cutoff _ Ψ H cΨ (fun i j a b x=>by
    --> i j : Fin 14;  a : i ≠ j;  b : ↑i < 7 ↔ ↑j < 7;  x : Fin 14 → Space
    --> ⊢ Ψ (x ∘ ⇑(Equiv.swap i j)) = -Ψ x
    simp only [Ψ,←sum_neg_distrib]
    --> ⊢ ∑ σ ∈ S, sg σ * ∏ k, φ (σ k) ((x ∘ ⇑(Equiv.swap i j)) k) = ∑ x_1 ∈ S, -(sg x_1 * ∏ k, φ (x_1 k) (x k))
    refine sum_nbij' (·*Equiv.swap i j) (·*Equiv.swap i j) (fun σ p=>(sw σ p i j).2 b) (fun σ p=>(sw σ p i j).2 b) (by simp) (by simp) fun σ p=>?_
    --> σ : Pm;  p : σ ∈ S  ⊢ … = -(sg (σ * Equiv.swap i j) * ∏ k, φ ((σ * Equiv.swap i j) k) (x k))
    rw [sgs σ a,←Equiv.prod_comp (Equiv.swap i j)]; simp) N.1 (fun i k=>(T i k).1) V.1
  --> R : 0 ≤ (1 / 2 * ∑ i, ∑ k, ∫ (x : Cf), Dv Ψ (Pi.single i (ee k)) x ^ 2) + ∫ (x : Cf), (Pot y x - E) * Ψ x ^ 2
  rw [V.2] at R; simp only [(T _ _).2] at R
  --> R : 0 ≤ (1 / 2 * ∑ x, ∑ x_1, ∑ σ ∈ S, ∫ (x_2 : Space), Dv (φ (σ x)) (ee x_1) x_2 * Dv (φ (σ x)) (ee x_1) x_2) + ((∑ i, ∑ j < i, ∑ σ ∈ S, J (σ i) (σ j) - ∑ i, ∑ c ∈ range 4, ch 1 c * ∑ σ ∈ S, ∫ (x : Space), φ (σ i) x * φ (σ i) x / ‖x - ax (pz y c)‖) - E * ∑ σ ∈ S, 1)
  simp only [mul_sum (s:=S),sum_comm (t:=S),←sum_sub_distrib (s:=S),←sum_add_distrib (s:=S)] at R
  --> R : 0 ≤ ∑ x ∈ S, ((1 / 2 * ∑ x_1, ∑ x_2, ∫ (x_3 : Space), Dv (φ (x x_1)) (ee x_2) x_3 * Dv (φ (x x_1)) (ee x_2) x_3) + ((∑ x_1, ∑ x_2 < x_1, J (x x_1) (x x_2) - ∑ x_1, ∑ x_2 ∈ range 4, ch 1 x_2 * ∫ (x_3 : Space), φ (x x_1) x_3 * φ (x x_1) x_3 / ‖x_3 - ax (pz y x_2)‖) - E * 1))
  obtain ⟨σ,-,R⟩ := exists_le_of_sum_le (s:=S) ⟨1,by simp [hS]⟩ (sum_const_zero.trans_le R)
  --> σ : Pm
  --> R : 0 ≤ (1 / 2 * ∑ x, ∑ x_1, ∫ (x_2 : Space), Dv (φ (σ x)) (ee x_1) x_2 * Dv (φ (σ x)) (ee x_1) x_2) + ((∑ x, ∑ x_1 < x, J (σ x) (σ x_1) - ∑ x, ∑ x_1 ∈ range 4, ch 1 x_1 * ∫ (x_2 : Space), φ (σ x) x_2 * φ (σ x) x_2 / ‖x_2 - ax (pz y x_1)‖) - E * 1)
  have U := tri (fun i j=>J (σ i) (σ j)) (fun i j=>by simp only [J,Same,sy (σ i),iff_comm])
  --> U : ∑ i, ∑ j, J (σ i) (σ j) = ∑ i, J (σ i) (σ i) + 2 * ∑ i, ∑ j < i, J (σ i) (σ j)
  simp only [show ∀a,J a a=0 by simp [J],sum_const_zero,Equiv.sum_comp σ (J _)] at U
  --> U : ∑ x, ∑ i, J (σ x) i = 0 + 2 * ∑ i, ∑ j < i, J (σ i) (σ j)
  rw [Equiv.sum_comp σ (fun a=>∑b,J a b)] at U
  --> U : ∑ i, ∑ b, J i b = 0 + 2 * ∑ i, ∑ j < i, J (σ i) (σ j)
  rw [←Equiv.sum_comp σ,sum_sub_distrib,←mul_sum]; change _ ≤ _+(∑a,∑b,J a b)/2
  --> ⊢ E ≤ ((1 / 2 * ∑ i, ∑ k, ∫ (x : Space), Dv (φ (σ i)) (ee k) x * Dv (φ (σ i)) (ee k) x) - ∑ x, ∑ c ∈ range 4, ch 1 c * ∫ (x_1 : Space), φ (σ x) x_1 * φ (σ x) x_1 / ‖x_1 - ax (pz y c)‖) + (∑ a, ∑ b, J a b) / 2
  linarith
lemma G_cd (s P) : ContDiff ℝ (⊤:ℕ∞) (G s P) := by unfold G ga; simp only [nsq]; fun_prop
lemma G_df (s P) : Differentiable ℝ (G s P) := (G_cd s P).differentiable (by simp)
lemma G_dv (s P k x) : Dv (G s P) (ee k) x= -2/s*((x k-P k)*G s P x) :=
  Dv_e (G_df s P) ((((d_ns x P k).neg.div_const s).exp.div_const _).congr_deriv (by simp [G,ga]; /-> ⊢ rexp (-‖x - P‖ ^ 2 / s) * (-(2 * (x.ofLp k - P.ofLp k)) / s) / √(π * s) ^ 3 = -2 / s * ((x.ofLp k - P.ofLp k) * (rexp (-‖x - P‖ ^ 2 / s) / √(π * s) ^ 3)) -/ ring))
lemma G_mom {s} (h:0 < s) (P:Space) (k) (a b:ℝ) : HI (fun x=>(x k-a)*(x k-b)*G s P x) (s/2+(P k-a)*(P k-b)) := by
  have c := (G_nice h P).1
  --> c : Continuous (G s P)
  have d := G_df s P
  --> d : Differentiable ℝ (G s P)
  have i2 : Integrable fun x=>(x k-P k)^2*G s P x := by
    refine ((G_int (s:=2*s) (by positivity) P).const_mul (2*s*√(π*(2*s))^3/√(π*s)^3)).mono' (Continuous.aestronglyMeasurable (by fun_prop)) (ae_of_all _ fun x=>?_)
    --> x : Space
    --> ⊢ ‖(x.ofLp k - P.ofLp k) ^ 2 * G s P x‖ ≤ 2 * s * √(π * (2 * s)) ^ 3 / √(π * s) ^ 3 * G (2 * s) P x
    have : (x k-P k)^2 ≤ 2*s*exp (‖x-P‖^2/(2*s)) := by
      have a : (x k-P k)^2 ≤ ‖x-P‖^2 := sq_le_sq.2 (by simpa using PiLp.norm_apply_le (x-P) k)
      exact a.trans ((div_le_iff₀' (by positivity)).1 (by linarith [add_one_le_exp (‖x-P‖^2/(2*s))]))
    unfold G ga; rw [norm_of_nonneg (by positivity),show -‖x-P‖^2/(2*s)=‖x-P‖^2/(2*s)+ -‖x-P‖^2/s by ring,exp_add]
    --> ⊢ (x.ofLp k - P.ofLp k) ^ 2 * (rexp (-‖x - P‖ ^ 2 / s) / √(π * s) ^ 3) ≤ … * (rexp (‖x - P‖ ^ 2 / (2 * s)) * rexp (-‖x - P‖ ^ 2 / s) / √(π * (2 * s)) ^ 3)
    grw [this]; apply le_of_eq; /-> ⊢ 2 * s * rexp (‖x - P‖ ^ 2 / (2 * s)) * … = … -/ field_simp
  have i1 : Integrable fun x=>(x k-P k)*G s P x := (i2.add (G_int h P)).mono' (Continuous.aestronglyMeasurable (by fun_prop)) (ae_of_all _ fun x=>by
    --> x : Space
    --> ⊢ ‖(x.ofLp k - P.ofLp k) * G s P x‖ ≤ ((fun x => (x.ofLp k - P.ofLp k) ^ 2 * G s P x) + G s P) x
    have : 0 ≤ G s P x := ga_nn _ _
    simp only [Pi.add_apply,norm_mul,norm_of_nonneg this,←add_one_mul]; gcongr
    --> ⊢ ‖x.ofLp k - P.ofLp k‖ ≤ (x.ofLp k - P.ofLp k) ^ 2 + 1
    rw [norm_eq_abs]; /-> ⊢ |x.ofLp k - P.ofLp k| ≤ (x.ofLp k - P.ofLp k) ^ 2 + 1 -/ nlinarith [sq_abs (x k-P k),sq_nonneg (|x k-P k|-1)])
  have i0 : HI _ _ := ⟨G_int h P,G_one h P⟩
  --> i0 : HI (G s P) 1
  have Z : ∀{f:Space → ℝ} {a},Differentiable ℝ f → Integrable f → HI (Dv f (ee k)) a → a=0 := fun {f a} d i j=>by
    --> f : Space → ℝ;  d : Differentiable ℝ f;  i : Integrable f volume;  j : HI (Dv f (ee k)) a  ⊢ a = 0
    rw [←j.2]; /-> ⊢ ∫ (x : Space), Dv f (ee k) x = 0 -/ simpa [Dv] using integral_mul_fderiv_eq_neg_fderiv_mul_of_integrable (μ:=volume) (f:=fun _=>(1:ℝ)) (g:=f) (v:=ee k) (by simp) (j.mul 1).1 (i.const_mul 1) (by simp) (fun x _=>d x)
  have e1 := Z d i0.1 (((HI.of i1).mul _).to (G_dv s P k) rfl)
  --> e1 : -2 / s * ∫ (x : Space), (x.ofLp k - P.ofLp k) * G s P x = 0
  have e2 := Z (by fun_prop) i1 ((i0.sub ((HI.of i2).mul (2/s))).to (fun x=>by rw [Dv_mul (by fun_prop) d,G_dv,Dv_e (f:=fun x:Space=>x k-P k) (by fun_prop) (d_co x P k)]; ring) rfl)
  --> e2 : 1 - 2 / s * ∫ (x : Space), (x.ofLp k - P.ofLp k) ^ 2 * G s P x = 0
  refine (((HI.of i2).add ((HI.of i1).mul (2*P k-a-b))).add (i0.mul ((P k-a)*(P k-b)))).to (fun x=>by ring) ?_
  --> ⊢ s / 2 + (P.ofLp k - a) * (P.ofLp k - b) = ((∫ (x : Space), (x.ofLp k - P.ofLp k) ^ 2 * G s P x) + (2 * P.ofLp k - a - b) * ∫ (x : Space), (x.ofLp k - P.ofLp k) * G s P x) + (P.ofLp k - a) * (P.ofLp k - b) * 1
  rw [(mul_eq_zero.1 e1).resolve_left (by simp [h.ne'])]; field_simp at e2; /-> e2 : s - 2 * ∫ (x : Space), (x.ofLp k - P.ofLp k) ^ 2 * G s P x = s * 0  ⊢ … = … + (2 * P.ofLp k - a - b) * 0 + (P.ofLp k - a) * (P.ofLp k - b) * 1 -/ linarith
def BP (y a:ℕ) : Space := !₂[bp y a 0,bp y a 1,bp y a 2]
def PC (y a b:ℕ) : Space := !₂[pc y a b 0,pc y a b 1,pc y a b 2]
def BG (y a) := G (bs y a) (BP y a)
def orb (y) (u:ℕ → ℝ) (x) := ∑a∈range nb,u a*BG y a x
def bil (m:ℕ → ℕ → ℝ) (u v:ℕ → ℝ) := ∑a∈range nb,∑b∈range nb,u a*v b*m a b
lemma bil_hi {F:ℕ → ℕ → Space → ℝ} {m:ℕ → ℕ → ℝ} (h:∀a < nb,∀b < nb,HI (F a b) (m a b)) (u v) : HI (fun x=>bil (fun a b=>F a b x) u v) (bil m u v) :=
  HI.sum _ fun a p=>HI.sum _ fun b q=>(h a (mem_range.1 p) b (mem_range.1 q)).mul _
lemma bil_mul (m u v c) : bil m u v*c=bil (fun a b=>m a b*c) u v := by simp only [bil,sum_mul,mul_assoc]
lemma bil_pr (f g u v:ℕ → ℝ) : (∑a∈range nb,u a*f a)*(∑a∈range nb,v a*g a)=bil (fun a b=>f a*g b) u v := by rw [sum_mul_sum,bil]; congr! 2; /-> x✝¹ : ℕ;  a✝¹ : x✝¹ ∈ range nb;  x✝ : ℕ;  a✝ : x✝ ∈ range nb  ⊢ u x✝¹ * f x✝¹ * (v x✝ * g x✝) = u x✝¹ * v x✝ * (f x✝¹ * g x✝) -/ ring
lemma ov_s (y a b) : ov y a b=ov y b a := by simp only [ov,du,add_comm (bs y a),sub_sq_comm (bp y a _)]
lemma eri_s (y a b c d) : eri y a b c d=eri y b a c d := by simp only [eri,ov_s y a b,ps,pc,add_comm (bs y a),mul_comm (bs y a) (bs y b),add_comm (bs y a*_)]
lemma eri_t (y a b c d) : eri y a b c d=eri y c d a b := by unfold eri; congr 1; ring; congr 1; ring; congr! 1; /-> a✝ : x✝ ∈ range 3  ⊢ (pc y a b x✝ - pc y c d x✝) * (pc y a b x✝ - pc y c d x✝) = (pc y c d x✝ - pc y a b x✝) * (pc y c d x✝ - pc y a b x✝) -/ ring
lemma gs_o (y) (h:∀i < 7,0 < gn y i) : ∀i < 7,∀j < 7,bil (ov y) (gs y i) (gs y j)=if i=j then gn y i else 0 := by
  have S : ∀u v,bil (ov y) u v=bil (ov y) v u := fun u v=>by unfold bil; rw [sum_comm]; congr! 2; rw [ov_s]; /-> u v : ℕ → ℝ;  a✝¹ : x✝¹ ∈ range nb;  a✝ : x✝ ∈ range nb  ⊢ u x✝ * v x✝¹ * ov y x✝¹ x✝ = v x✝¹ * u x✝ * ov y x✝¹ x✝ -/ ring
  have A : ∀i < 7,∀j < i,bil (ov y) (gs y i) (gs y j)=0 := by
    intro i; induction i using Nat.strong_induction_on with | _ i ih
    --> i : ℕ;  ih : ∀ m < i, m < 7 → ∀ j < m, bil (ov y) (gs y m) (gs y j) = 0
    --> ⊢ i < 7 → ∀ j < i, bil (ov y) (gs y i) (gs y j) = 0
    intro p j q
    --> p : i < 7;  j : ℕ;  q : j < i
    have e : ∀c,gs y i c=bc y i c-∑k∈range i,bil (ov y) (bc y i) (gs y k)/gn y k*gs y k c := fun c=>by rw [gs]; /-> c : ℕ  ⊢ bc y i c - ∑ j ∈ range i, ((∑ a ∈ range nb, ∑ b ∈ range nb, bc y i a * gs y j b * ov y a b) / ∑ a ∈ range nb, ∑ b ∈ range nb, gs y j a * gs y j b * ov y a b) * gs y j c = bc y i c - ∑ k ∈ range i, bil (ov y) (bc y i) (gs y k) / gn y k * gs y k c -/ rfl
    have L : ∀(t u v:ℕ → ℝ),bil (ov y) (fun c=>u c-∑k∈range i,t k*gs y k c) v=bil (ov y) u v-∑k∈range i,t k*bil (ov y) (gs y k) v := fun t u v=>by
      --> t u v : ℕ → ℝ
      --> ⊢ bil (ov y) (fun c => u c - ∑ k ∈ range i, t k * gs y k c) v = bil (ov y) u v - ∑ k ∈ range i, t k * bil (ov y) (gs y k) v
      simp only [bil,sub_mul,sum_sub_distrib,sum_mul,mul_sum,mul_assoc,sum_comm (t:=range i)]
    rw [funext e,L,sum_eq_single_of_mem j (mem_range.2 q)]
    --> ⊢ bil (ov y) (bc y i) (gs y j) - bil (ov y) (bc y i) (gs y j) / gn y j * bil (ov y) (gs y j) (gs y j) = 0
    · exact sub_eq_zero.2 (div_mul_cancel₀ _ (h j (by omega)).ne').symm
    --> ⊢ ∀ b ∈ range i, b ≠ j → bil (ov y) (bc y i) (gs y b) / gn y b * bil (ov y) (gs y b) (gs y j) = 0
    intro k r n; rw [mem_range] at r; apply mul_eq_zero_of_right
    --> k : ℕ;  r : k < i;  n : k ≠ j  ⊢ bil (ov y) (gs y k) (gs y j) = 0
    rcases n.lt_or_gt with n|n
    --> n : k < j
    · rw [S]; /-> ⊢ bil (ov y) (gs y j) (gs y k) = 0 -/ exact ih j q (by omega) k n
    --> n : j < k
    · exact ih k r (by omega) j n
  intro i p j q; rcases lt_trichotomy i j with n|rfl|n
  --> i : ℕ;  p : i < 7;  j : ℕ;  q : j < 7;  n : i < j
  · rw [S,A j q i n,if_neg n.ne]
  --> i : ℕ;  p q : i < 7  ⊢ bil (ov y) (gs y i) (gs y i) = if i = i then gn y i else 0
  · rw [if_pos rfl]; /-> ⊢ bil (ov y) (gs y i) (gs y i) = gn y i -/ rfl
  --> i : ℕ;  p : i < 7;  j : ℕ;  q : j < 7;  n : j < i
  · rw [A i p j n,if_neg n.ne']
lemma tri2 (n) (f:ℕ → ℕ → ℝ) (h:∀a b,f a b=f b a) : ∑a∈range n,∑b∈range (a+1),mult a b*f a b=∑a∈range n,∑b∈range n,f a b := by
  induction n with
  | zero => simp
  | succ n ih =>
    rw [sum_range_succ,ih]; simp only [sum_range_succ,sum_add_distrib,h _ n]
    rw [sum_congr rfl (f:=fun b=>mult n b*f n b) (g:=fun b=>2*f n b) fun b p=>by simp [mult,(mem_range.1 p).ne'],←mul_sum]; simp [mult]; ring
lemma hf (y E) (H:LB y E) (p:∀a < nb,0 < bs y a) (h:∀i < 7,0 < gn y i) : E ≤ up y := by
  let u (i a:ℕ) := gs y i a/√(gn y i)
  have pp : ∀a < nb,∀b < nb,0 < ps y a b := fun a i b j=>by have := p a i; have := p b j; unfold ps; /-> a : ℕ;  i : a < nb;  b : ℕ;  j : b < nb;  this✝ : 0 < bs y a;  this : 0 < bs y b  ⊢ 0 < bs y a * bs y b / (bs y a + bs y b) -/ positivity
  have M : ∀a < nb,∀b < nb,∀x,BG y a x*BG y b x=ov y a b*G (ps y a b) (PC y a b) x := fun a i b j x=>by
    --> a : ℕ;  i : a < nb;  b : ℕ;  j : b < nb;  x : Space
    --> ⊢ BG y a x * BG y b x = ov y a b * G (ps y a b) (PC y a b) x
    rw [BG,BG,G_mul (p a i) (p b j),ov]; congr 2
    --> ⊢ ‖BP y a - BP y b‖ ^ 2 = du y a b
    · simp [nsq,du,BP,sum_range_succ]
    --> ⊢ cen (bs y a) (bs y b) (BP y a) (BP y b) = PC y a b
    · ext k; /-> k : Fin 3  ⊢ (cen (bs y a) (bs y b) (BP y a) (BP y b)).ofLp k = (PC y a b).ofLp k -/ fin_cases k <;> simp [cen,PC,BP,pc] <;> ring
  have O : ∀u v,HI (fun x=>orb y u x*orb y v x) (bil (ov y) u v) := fun u v=>by
    --> u v : ℕ → ℝ  ⊢ HI (fun x => orb y u x * orb y v x) (bil (ov y) u v)
    simp only [orb,bil_pr]; /-> ⊢ HI (fun x => bil (fun a b => BG y a x * BG y b x) u v) (bil (ov y) u v) -/ exact bil_hi (fun a i b j=>(HI.mul ⟨G_int (pp a i b j) _,G_one (pp a i b j) _⟩ _).to (M a i b j) (mul_one _).symm) u v
  have cd : ∀u,ContDiff ℝ (⊤:ℕ∞) (orb y u) := fun u=>ContDiff.sum fun a _=>contDiff_const.mul (G_cd _ _)
  have N : ∀u v,Nice fun x=>orb y u x*orb y v x := fun u v=>by
    --> u v : ℕ → ℝ  ⊢ Nice fun x => orb y u x * orb y v x
    choose! C k using fun a i=>(G_nice (p a i) (BP y a)).2.2
    --> C : ℕ → ℝ;  k : ∀ a < nb, ∀ (x : Space), |G (bs y a) (BP y a) x| ≤ C a
    have : ∀u x,|orb y u x| ≤ ∑a∈range nb,|u a| *C a := fun u x=>(abs_sum_le_sum_abs _ _).trans (sum_le_sum fun a i=>by rw [abs_mul]; gcongr; /-> x : Space;  a : ℕ;  i : a ∈ range nb  ⊢ |BG y a x| ≤ C a -/ exact k a (mem_range.1 i) x)
    exact ⟨((cd u).mul (cd v)).continuous,(O u v).1,_,fun x=>norm_mul_le_of_le (α:=ℝ) (this u x) (this v x)⟩
  have V : ∀u v c,∫ x,orb y u x*orb y v x/‖x-c‖=bil (fun a b=>ov y a b*K (ps y a b) (‖PC y a b-c‖^2)) u v := fun u v c=>by
    --> u v : ℕ → ℝ;  c : Space
    --> ⊢ ∫ (x : Space), orb y u x * orb y v x / ‖x - c‖ = bil (fun a b => ov y a b * K (ps y a b) (‖PC y a b - c‖ ^ 2)) u v
    simp only [orb,bil_pr,div_eq_mul_inv,bil_mul]
    --> ⊢ ∫ (x : Space), bil (fun a b => BG y a x * BG y b x * ‖x - c‖⁻¹) u v = …
    exact (bil_hi (fun a i b j=>((GC (pp a i b j) _ _).mul _).to (fun x=>by rw [M a i b j]; ring) rfl) u v).2
  let g (u v w z) := bil (fun a b=>bil (eri y a b) w z) u v
  have hg : ∀u v w z,HI (fun r=>orb y w r*orb y z r*∫ x,orb y u x*orb y v x/‖x-r‖) (g u v w z) := fun u v w z=>by
    --> u v w z : ℕ → ℝ
    --> ⊢ HI (fun r => orb y w r * orb y z r * ∫ (x : Space), orb y u x * orb y v x / ‖x - r‖) (g u v w z)
    simp only [V,mul_comm _ (bil _ u v),bil_mul]
    --> ⊢ HI (fun r => bil (fun a b => ov y a b * K (ps y a b) (‖PC y a b - r‖ ^ 2) * (orb y w r * orb y z r)) u v) (g u v w z)
    refine bil_hi (fun a i b j=>?_) u v
    --> a : ℕ;  i : a < nb;  b : ℕ;  j : b < nb
    --> ⊢ HI (fun r => ov y a b * K (ps y a b) (‖PC y a b - r‖ ^ 2) * (orb y w r * orb y z r)) (bil (eri y a b) w z)
    simp only [orb,bil_pr,mul_comm _ (bil _ w z),bil_mul]
    --> ⊢ HI (fun r => bil (fun a_1 b_1 => BG y a_1 r * BG y b_1 r * (ov y a b * K (ps y a b) (‖PC y a b - r‖ ^ 2))) w z) (bil (eri y a b) w z)
    refine bil_hi (fun c k d l=>((GK (pp c k d l) (pp a i b j).le (PC y c d) (PC y a b)).mul (ov y c d*ov y a b)).to (fun x=>by rw [M c k d l,norm_sub_rev]; ring) ?_) w z
    --> c : ℕ;  k : c < nb;  d : ℕ;  l : d < nb
    --> ⊢ eri y a b c d = ov y c d * ov y a b * K (ps y c d + ps y a b) (‖PC y c d - PC y a b‖ ^ 2)
    rw [eri_t,eri,kf_eq (add_pos (pp c k d l) (pp a i b j)),nsq]; /-> ⊢ ov y c d * ov y a b * K (ps y c d + ps y a b) (∑ k ∈ range 3, (pc y c d k - pc y a b k) * (pc y c d k - pc y a b k)) = ov y c d * ov y a b * K (ps y c d + ps y a b) ((PC y c d - PC y a b).ofLp 0 ^ 2 + (PC y c d - PC y a b).ofLp 1 ^ 2 + (PC y c d - PC y a b).ofLp 2 ^ 2) -/ simp [PC,sum_range_succ,sq]
  let t (k:Fin 3) (a b) := 4/bs y a/bs y b*ov y a b*(ps y a b/2+(PC y a b k-BP y a k)*(PC y a b k-BP y b k))
  have T : ∀u v k,HI (fun x=>Dv (orb y u) (ee k) x*Dv (orb y v) (ee k) x) (bil (t k) u v) := fun u v k=>by
    --> u v : ℕ → ℝ;  k : Fin 3
    --> ⊢ HI (fun x => Dv (orb y u) (ee k) x * Dv (orb y v) (ee k) x) (bil (t k) u v)
    have : ∀u x,Dv (orb y u) (ee k) x=∑a∈range nb,u a*Dv (BG y a) (ee k) x := fun u x=>Dv_e ((cd u).differentiable (by simp)) (HasDerivAt.fun_sum fun a _=>(Dv_l (G_df _ _) _ _).const_mul _)
    simp only [this,bil_pr]
    --> ⊢ HI (fun x => bil (fun a b => Dv (BG y a) (ee k) x * Dv (BG y b) (ee k) x) u v) (bil (t k) u v)
    refine bil_hi (fun a i b j=>((G_mom (pp a i b j) _ _ _ _).mul _).to (fun x=>?_) rfl) u v
    --> a : ℕ;  i : a < nb;  b : ℕ;  j : b < nb;  x : Space
    --> ⊢ … = 4 / bs y a / bs y b * ov y a b * ((x.ofLp k - (BP y a).ofLp k) * (x.ofLp k - (BP y b).ofLp k) * G (ps y a b) (PC y a b) x)
    have := M a i b j x; simp only [BG,G_dv] at this ⊢
    --> this : G (bs y a) (BP y a) x * G (bs y b) (BP y b) x = ov y a b * G (ps y a b) (PC y a b) x
    --> ⊢ -2 / bs y a * ((x.ofLp k - (BP y a).ofLp k) * G (bs y a) (BP y a) x) * (-2 / bs y b * ((x.ofLp k - (BP y b).ofLp k) * G (bs y b) (BP y b) x)) = …
    linear_combination 4/bs y a/bs y b*(x k-BP y a k)*(x k-BP y b k)*this
  have R := slater y E H (fun a=>orb y (u (a.val%7))) (fun _=>cd _) (fun _ _=>N _ _) (fun a b s=>by
    --> a b : Fin 14;  s : Same a b
    --> ⊢ ∫ (x : Space), orb y (u (↑a % 7)) x * orb y (u (↑b % 7)) x = if a = b then 1 else 0
    have : ∀i j,bil (ov y) (u i) (u j)=bil (ov y) (gs y i) (gs y j)/(√(gn y i)*√(gn y j)) := fun i j=>by simp only [bil,u,sum_div]; congr! 2; /-> i j : ℕ;  a✝¹ : x✝¹ ∈ range nb;  a✝ : x✝ ∈ range nb  ⊢ gs y i x✝¹ / √(gn y i) * (gs y j x✝ / √(gn y j)) * ov y x✝¹ x✝ = gs y i x✝¹ * gs y j x✝ * ov y x✝¹ x✝ / (√(gn y i) * √(gn y j)) -/ ring
    rw [(O _ _).2,this,gs_o y h _ (by omega) _ (by omega)]
    --> ⊢ (if ↑a % 7 = ↑b % 7 then gn y (↑a % 7) else 0) / (√(gn y (↑a % 7)) * √(gn y (↑b % 7))) = if a = b then 1 else 0
    by_cases e:a=b
    --> e : a = b
    · have := h (b%7) (by omega); /-> this : 0 < gn y (↑b % 7) -/ simp [e,mul_self_sqrt this.le,this.ne']
    --> e : ¬a = b
    · rw [if_neg e,if_neg (by unfold Same at s; omega),zero_div]) (fun _ _ _=>(T _ _ _).1) _ (fun _ _ _ _=>hg _ _ _ _) (fun a b c d=>by
    --> a b c d : Fin 14
    --> ⊢ g (u (↑a % 7)) (u (↑b % 7)) (u (↑c % 7)) (u (↑d % 7)) = g (u (↑c % 7)) (u (↑d % 7)) (u (↑a % 7)) (u (↑b % 7))
    simp only [g,bil,mul_sum]; rw [sum_comm_cycle]; refine sum_congr rfl fun _ _=>?_; rw [sum_comm_cycle]; congr! 3; rw [eri_t]; /-> x✝³ : x✝⁴ ∈ range nb;  a✝² : x✝² ∈ range nb;  a✝¹ : x✝¹ ∈ range nb;  a✝ : x✝ ∈ range nb  ⊢ u (↑a % 7) x✝¹ * u (↑b % 7) x✝ * (u (↑c % 7) x✝⁴ * u (↑d % 7) x✝² * eri y x✝⁴ x✝² x✝¹ x✝) = u (↑c % 7) x✝⁴ * u (↑d % 7) x✝² * (u (↑a % 7) x✝¹ * u (↑b % 7) x✝ * eri y x✝⁴ x✝² x✝¹ x✝) -/ ring)
  --> R : E ≤ ∑ a, ((1 / 2 * ∑ k, ∫ (x : Space), Dv (orb y (u (↑a % 7))) (ee k) x * Dv (orb y (u (↑a % 7))) (ee k) x) - ∑ c ∈ range 4, ch 1 c * ∫ (x : Space), orb y (u (↑a % 7)) x * orb y (u (↑a % 7)) x / ‖x - ax (pz y c)‖) + (∑ a, ∑ b, (g (u (↑a % 7)) (u (↑a % 7)) (u (↑b % 7)) (u (↑b % 7)) - if Same a b then g (u (↑a % 7)) (u (↑b % 7)) (u (↑b % 7)) (u (↑a % 7)) else 0)) / 2
  have O1 : ∀v,1/2*(∑k,bil (t k) v v)-∑c∈range 4,ch 1 c*bil (fun a b=>ov y a b*K (ps y a b) (‖PC y a b-ax (pz y c)‖^2)) v v=bil (hc y) v v := fun v=>by
    --> v : ℕ → ℝ
    --> ⊢ 1 / 2 * ∑ k, bil (t k) v v - ∑ c ∈ range 4, ch 1 c * bil (fun a b => ov y a b * K (ps y a b) (‖PC y a b - ax (pz y c)‖ ^ 2)) v v = bil (hc y) v v
    simp only [bil,mul_sum,sum_comm (s:=range 4),sum_comm (γ:=Fin 3),←sum_sub_distrib]
    --> ⊢ ∑ x ∈ range nb, ∑ x_1 ∈ range nb, (∑ i, 1 / 2 * (v x * v x_1 * t i x x_1) - ∑ x_2 ∈ range 4, ch 1 x_2 * (v x * v x_1 * (ov y x x_1 * K (ps y x x_1) (‖PC y x x_1 - ax (pz y x_2)‖ ^ 2)))) = ∑ a ∈ range nb, ∑ b ∈ range nb, v a * v b * hc y a b
    refine sum_congr rfl fun a i=>sum_congr rfl fun b j=>?_
    --> a : ℕ;  i : a ∈ range nb;  b : ℕ;  j : b ∈ range nb
    --> ⊢ ∑ i, 1 / 2 * (v a * v b * t i a b) - ∑ x ∈ range 4, ch 1 x * (v a * v b * (ov y a b * K (ps y a b) (‖PC y a b - ax (pz y x)‖ ^ 2))) = v a * v b * hc y a b
    rw [mem_range] at i j; have := p a i; have := p b j
    --> i : a < nb;  j : b < nb;  this✝ : 0 < bs y a;  this : 0 < bs y b
    have e : ∑k,t k a b=2*ov y a b*(3/(bs y a+bs y b)-2*du y a b/(bs y a+bs y b)^2) := by
      simp [t,Fin.sum_univ_three,PC,BP,pc,ps,du,sum_range_succ]; field_simp; ring
    rw [←mul_sum,←mul_sum,e]; simp [hc,kf_eq (pp a i b j),ax_n,PC,sum_range_succ]; ring
  simp only [(T _ _ _).2,V,O1] at R
  --> R : E ≤ ∑ x, bil (hc y) (u (↑x % 7)) (u (↑x % 7)) + …
  have s1 : ∀f:ℕ → ℝ,∑a:Fin 14,f (a.val%7)=2*∑i∈range 7,f i := fun f=>by simp [Fin.sum_univ_succ,sum_range_succ]; /-> f : ℕ → ℝ  ⊢ f 0 + (f 1 + (f 2 + (f 3 + (f 4 + (f 5 + (f 6 + (f 0 + (f 1 + (f 2 + (f 3 + (f 4 + (f 5 + f 6)))))))))))) = 2 * (f 0 + f 1 + f 2 + f 3 + f 4 + f 5 + f 6) -/ ring
  have s2 : ∀f k:ℕ → ℕ → ℝ,(∑a:Fin 14,∑b:Fin 14,(f (a.val%7) (b.val%7)-if Same a b then k (a.val%7) (b.val%7) else 0))/2=2*∑i∈range 7,∑j∈range 7,f i j-∑i∈range 7,∑j∈range 7,k i j := fun f k=>by
    --> f k : ℕ → ℕ → ℝ
    --> ⊢ (∑ a, ∑ b, (f (↑a % 7) (↑b % 7) - if Same a b then k (↑a % 7) (↑b % 7) else 0)) / 2 = 2 * ∑ i ∈ range 7, ∑ j ∈ range 7, f i j - ∑ i ∈ range 7, ∑ j ∈ range 7, k i j
    simp only [Same]; simp [Fin.sum_univ_succ,sum_range_succ]; ring
  rw [s1 fun i=>bil (hc y) (u i) (u i),s2 (fun i j=>g (u i) (u i) (u j) (u j)) (fun i j=>g (u i) (u j) (u j) (u i))] at R
  --> R : E ≤ 2 * ∑ i ∈ range 7, bil (hc y) (u i) (u i) + (2 * ∑ i ∈ range 7, ∑ j ∈ range 7, g (u i) (u i) (u j) (u j) - ∑ i ∈ range 7, ∑ j ∈ range 7, g (u i) (u j) (u j) (u i))
  refine R.trans_eq ?_
  --> ⊢ 2 * ∑ i ∈ range 7, bil (hc y) (u i) (u i) + (2 * ∑ i ∈ range 7, ∑ j ∈ range 7, g (u i) (u i) (u j) (u j) - ∑ i ∈ range 7, ∑ j ∈ range 7, g (u i) (u j) (u j) (u i)) = up y
  have D : ∀a b,dm y a b=∑i∈range 7,u i a*u i b := fun _ _=>rfl
  have ds : ∀a b,dm y a b=dm y b a := fun a b=>by simp only [D,mul_comm]
  have es : ∀a b c d,eri y a b c d=eri y a b d c := fun a b c d=>by rw [eri_t,eri_s,eri_t]
  unfold up; congr 1
  --> ⊢ 2 * ∑ i ∈ range 7, bil (hc y) (u i) (u i) = 2 * ∑ a ∈ range nb, ∑ b ∈ range nb, dm y a b * hc y a b
  · simp only [bil,D,sum_mul,sum_comm (s:=range 7)]
  --> ⊢ … - … = ∑ a ∈ range nb, ∑ b ∈ range (a + 1), mult a b * ∑ c ∈ range nb, ∑ d ∈ range (c + 1), mult c d * ((2 * dm y a b * dm y c d - (dm y a c * dm y b d + dm y a d * dm y b c) / 2) * eri y a b c d)
  rw [tri2]; swap
  --> ⊢ ∀ (a b : ℕ), … = ∑ c ∈ range nb, ∑ d ∈ range (c + 1), mult c d * ((2 * dm y b a * dm y c d - (dm y b c * dm y a d + dm y b d * dm y a c) / 2) * eri y b a c d)
  · intro a b; congr! 3; rw [eri_s,ds a b]; /-> a b : ℕ;  a✝¹ : x✝¹ ∈ range nb;  a✝ : x✝ ∈ range (x✝¹ + 1)  ⊢ (2 * dm y b a * dm y x✝¹ x✝ - (dm y a x✝¹ * dm y b x✝ + dm y a x✝ * dm y b x✝¹) / 2) * eri y b a x✝¹ x✝ = (2 * dm y b a * dm y x✝¹ x✝ - (dm y b x✝¹ * dm y a x✝ + dm y b x✝ * dm y a x✝¹) / 2) * eri y b a x✝¹ x✝ -/ ring
  --> ⊢ … = ∑ a ∈ range nb, ∑ b ∈ range nb, …
  simp only [g,bil,mul_sum (s:=range nb),sum_comm (s:=range 7) (t:=range nb),←sum_sub_distrib (s:=range nb)]
  --> ⊢ ∑ x ∈ range nb, ∑ x_1 ∈ range nb, ∑ x_2 ∈ range nb, ∑ x_3 ∈ range nb, (2 * ∑ x_4 ∈ range 7, ∑ x_5 ∈ range 7, u x_4 x * u x_4 x_1 * (u x_5 x_2 * u x_5 x_3 * eri y x x_1 x_2 x_3) - ∑ x_4 ∈ range 7, ∑ x_5 ∈ range 7, u x_4 x * u x_5 x_1 * (u x_5 x_2 * u x_4 x_3 * eri y x x_1 x_2 x_3)) = …
  refine sum_congr rfl fun a _=>sum_congr rfl fun b _=>?_
  --> a : ℕ;  x✝¹ : a ∈ range nb;  b : ℕ;  x✝ : b ∈ range nb
  --> ⊢ ∑ x ∈ range nb, ∑ x_1 ∈ range nb, (2 * ∑ x_2 ∈ range 7, ∑ x_3 ∈ range 7, u x_2 a * u x_2 b * (u x_3 x * u x_3 x_1 * eri y a b x x_1) - ∑ x_2 ∈ range 7, ∑ x_3 ∈ range 7, u x_2 a * u x_3 b * (u x_3 x * u x_2 x_1 * eri y a b x x_1)) = …
  rw [tri2 _ _ fun c d=>by rw [es,ds c d]; /-> c d : ℕ  ⊢ (2 * dm y a b * dm y d c - …) * eri y a b d c = (2 * dm y a b * dm y d c - (dm y a d * dm y b c + dm y a c * dm y b d) / 2) * eri y a b d c -/ ring]
  --> ⊢ … = ∑ a_1 ∈ range nb, ∑ b_1 ∈ range nb, (2 * dm y a b * dm y a_1 b_1 - (dm y a a_1 * dm y b b_1 + dm y a b_1 * dm y b a_1) / 2) * eri y a b a_1 b_1
  trans ∑c∈range nb,∑d∈range nb,(2*(dm y a b*dm y c d)-dm y a d*dm y b c)*eri y a b c d
  --> ⊢ … = ∑ c ∈ range nb, ∑ d ∈ range nb, (2 * (dm y a b * dm y c d) - dm y a d * dm y b c) * eri y a b c d
  · refine sum_congr rfl fun c _=>sum_congr rfl fun d _=>?_
    --> c : ℕ;  x✝¹ : c ∈ range nb;  d : ℕ;  x✝ : d ∈ range nb
    --> ⊢ 2 * ∑ x ∈ range 7, ∑ x_1 ∈ range 7, u x a * u x b * (u x_1 c * u x_1 d * eri y a b c d) - ∑ x ∈ range 7, ∑ x_1 ∈ range 7, u x a * u x_1 b * (u x_1 c * u x d * eri y a b c d) = …
    simp only [D,sum_mul_sum]; simp only [sub_mul,mul_sum,sum_mul]; /-> ⊢ ∑ x ∈ range 7, ∑ i ∈ range 7, 2 * (u x a * u x b * (u i c * u i d * eri y a b c d)) - … = ∑ x ∈ range 7, ∑ i ∈ range 7, 2 * (u x a * u x b * (u i c * u i d)) * eri y a b c d - ∑ x ∈ range 7, ∑ i ∈ range 7, u x a * u x d * (u i b * u i c) * eri y a b c d -/ congr! 3 <;> ring
  --> ⊢ ∑ c ∈ range nb, ∑ d ∈ range nb, (2 * (dm y a b * dm y c d) - dm y a d * dm y b c) * eri y a b c d = …
  have : ∑c∈range nb,∑d∈range nb,dm y a c*dm y b d*eri y a b c d=∑c∈range nb,∑d∈range nb,dm y a d*dm y b c*eri y a b c d := by rw [sum_comm]; congr! 3; /-> a✝¹ : x✝¹ ∈ range nb;  a✝ : x✝ ∈ range nb  ⊢ eri y a b x✝ x✝¹ = eri y a b x✝¹ x✝ -/ apply es
  simp only [sub_mul,div_mul_eq_mul_div,add_mul,sum_sub_distrib,←sum_div,sum_add_distrib,this,mul_assoc (2:ℝ)]; /-> ⊢ ∑ x ∈ range nb, ∑ x_1 ∈ range nb, 2 * (dm y a b * dm y x x_1 * eri y a b x x_1) - ∑ x ∈ range nb, ∑ x_1 ∈ range nb, dm y a x_1 * dm y b x * eri y a b x x_1 = ∑ x ∈ range nb, ∑ x_1 ∈ range nb, 2 * (dm y a b * dm y x x_1 * eri y a b x x_1) - (∑ c ∈ range nb, ∑ d ∈ range nb, dm y a d * dm y b c * eri y a b c d + ∑ x ∈ range nb, ∑ x_1 ∈ range nb, dm y a x_1 * dm y b x * eri y a b x x_1) / 2 -/ ring
def II (a b:ℝ) (f:ℝ → ℝ) := ∫ x in a..b,f x
@[fun_prop] lemma II_c {X:Type} [TopologicalSpace X] (a b) {f:X → ℝ → ℝ} (h:Continuous fun p:X×ℝ=>f p.1 p.2) : Continuous fun x=>II a b (f x) :=
  intervalIntegral.continuous_parametric_intervalIntegral_of_continuous' h a b
section
variable {a b:ℝ} {f g:ℝ → ℝ}
lemma II_add (h:Continuous f) (k:Continuous g) : II a b (fun x=>f x+g x)=II a b f+II a b g := intervalIntegral.integral_add (h.intervalIntegrable _ _) (k.intervalIntegrable _ _)
lemma II_sub (h:Continuous f) (k:Continuous g) : II a b (fun x=>f x-g x)=II a b f-II a b g := intervalIntegral.integral_sub (h.intervalIntegrable _ _) (k.intervalIntegrable _ _)
lemma II_mul (c:ℝ) : II a b (fun x=>c*f x)=c*II a b f := intervalIntegral.integral_const_mul _ _
lemma II_mulr (c:ℝ) : II a b (fun x=>f x*c)=II a b f*c := intervalIntegral.integral_mul_const _ _
lemma II_sum {ι:Type} (s:Finset ι) {f:ι → ℝ → ℝ} (h:∀i,Continuous (f i)) : II a b (fun x=>∑i∈s,f i x)=∑i∈s,II a b (f i) := intervalIntegral.integral_finsetSum fun i _=>(h i).intervalIntegrable _ _
lemma II_le (l:a ≤ b) (p:∀x,a ≤ x → x ≤ b → f x ≤ g x) (h:Continuous f:=by fun_prop) (k:Continuous g:=by fun_prop) : II a b f ≤ II a b g := intervalIntegral.integral_mono_on l (h.intervalIntegrable _ _) (k.intervalIntegrable _ _) fun x q=>p x q.1 q.2
lemma II_nn (l:a ≤ b) (p:∀x,a ≤ x → x ≤ b → 0 ≤ f x) : 0 ≤ II a b f := intervalIntegral.integral_nonneg l fun x q=>p x q.1 q.2
lemma II_d (d:∀x,HasDerivAt f (g x) x) (h:Continuous g:=by fun_prop) : II a b g=f b-f a := intervalIntegral.integral_eq_sub_of_hasDerivAt (fun x _=>d x) (h.intervalIntegrable _ _)
lemma II_adj (h:Continuous f) (a b c) : II a b f+II b c f=II a c f := intervalIntegral.integral_add_adjacent_intervals (h.intervalIntegrable _ _) (h.intervalIntegrable _ _)
lemma II_p (a b) {f g:ℝ → ℝ → ℝ} (d:∀t x,HasDerivAt (f · x) (g t x) t) (t) (h:Continuous (fun p:ℝ×ℝ=>f p.1 p.2)) (k:Continuous (fun p:ℝ×ℝ=>g p.1 p.2)) : HasDerivAt (fun t=>II a b (f t)) (II a b (g t)) t := by
  obtain ⟨C,c⟩ := ((isCompact_closedBall t 1).prod (isCompact_uIcc (a:=a) (b:=b))).exists_bound_of_continuousOn k.continuousOn
  --> C : ℝ;  c : ∀ x ∈ Metric.closedBall t 1 ×ˢ Set.uIcc a b, ‖g x.1 x.2‖ ≤ C
  exact (intervalIntegral.hasDerivAt_integral_of_dominated_loc_of_deriv_le (bound:=fun _=>C) (Metric.closedBall_mem_nhds t one_pos) (.of_forall fun s=>(Continuous.uncurry_left (f:=f) s h).aestronglyMeasurable) ((Continuous.uncurry_left (f:=f) t h).intervalIntegrable _ _) (Continuous.uncurry_left (f:=g) t k).aestronglyMeasurable (ae_of_all _ fun x p s q=>c (s,x) ⟨q,Set.uIoc_subset_uIcc p⟩) (by simp) (ae_of_all _ fun x _ s _=>d s x)).2
end
macro "lin" l:(Lean.Parser.Tactic.location)? : tactic => `(tactic| simp (disch:=first | fun_prop | (intro _; fun_prop)) only [II_add,II_sub,II_mul,II_sum] $[$l]?)
lemma amgm {w g p d:ℝ} (h:0 ≤ w) (k:0 ≤ g) (l:p^2 ≤ w*g) : 2*(p*d) ≤ w*d^2+g := by
  refine (abs_le_of_sq_le_sq' ?_ (by positivity)).2
  --> ⊢ (2 * (p * d)) ^ 2 ≤ (w * d ^ 2 + g) ^ 2
  linear_combination sq_nonneg (w*d^2-g)+4*d^2*l
lemma cs {a b:ℝ} {w:ℝ → ℝ} (l:a ≤ b) (p:∀x,a ≤ x → x ≤ b → 0 ≤ w x) (f:ℝ → ℝ) (h:Continuous w:=by fun_prop) (k:Continuous f:=by fun_prop) : II a b (fun x=>w x*f x)^2 ≤ II a b w*II a b (fun x=>w x*f x^2) := by
  have := discrim_le_zero (a:=II a b w) (b:= -2*II a b (fun x=>w x*f x)) (c:=II a b (fun x=>w x*f x^2)) fun t=>by
    --> t : ℝ
    --> ⊢ 0 ≤ II a b w * (t * t) + (-2 * II a b fun x => w x * f x) * t + II a b fun x => w x * f x ^ 2
    have := II_le (f:=fun x=>2*t*(w x*f x)) (g:=fun x=>t^2*w x+w x*f x^2) l fun x u v=>by linear_combination (t-f x)^2*p x u v
    --> this : (II a b fun x => 2 * t * (w x * f x)) ≤ II a b fun x => t ^ 2 * w x + w x * f x ^ 2
    lin at this; /-> this : (2 * t * II a b fun x => w x * f x) ≤ t ^ 2 * II a b w + II a b fun x => w x * f x ^ 2 -/ linarith
  --> this : discrim (II a b w) (-2 * II a b fun x => w x * f x) (II a b fun x => w x * f x ^ 2) ≤ 0
  unfold discrim at this; /-> this : ((-2 * II a b fun x => w x * f x) ^ 2 - 4 * II a b w * II a b fun x => w x * f x ^ 2) ≤ 0 -/ linarith
@[fun_prop] lemma wt_c (q) : Continuous (wt q) := by unfold wt; /-> ⊢ Continuous fun x => if q = 0 then 1 else x -/ split_ifs <;> fun_prop
@[fun_prop] lemma Wt_c (q) : Continuous (Wt q) := by unfold Wt; /-> ⊢ Continuous fun x => if q = 0 then x else x ^ 2 / 2 -/ split_ifs <;> fun_prop
lemma Wt_d (q x) : HasDerivAt (Wt q) (wt q x) x := by
  unfold Wt wt; split_ifs; exact hasDerivAt_id x; /-> h✝ : ¬q = 0  ⊢ HasDerivAt (fun x => x ^ 2 / 2) x x -/ exact ((hasDerivAt_pow 2 x).div_const 2).congr_deriv (by simp)
lemma II_w (q a b) : II a b (wt q)=Wt q b-Wt q a := II_d (Wt_d q)
lemma wt_m (q) {a b:ℝ} (h:a ≤ b) : wt q a ≤ wt q b := by unfold wt; /-> ⊢ (if q = 0 then 1 else a) ≤ if q = 0 then 1 else b -/ split_ifs <;> linarith
lemma Wt_l {q} {a b:ℝ} (h:0 ≤ wt q a) (l:a ≤ b) : Wt q a ≤ Wt q b ∧ Wt q b-Wt q a ≤ wt q b*(b-a) := by unfold wt Wt at *; /-> h : 0 ≤ if q = 0 then 1 else a  ⊢ ((if q = 0 then a else a ^ 2 / 2) ≤ if q = 0 then b else b ^ 2 / 2) ∧ ((if q = 0 then b else b ^ 2 / 2) - if q = 0 then a else a ^ 2 / 2) ≤ (if q = 0 then 1 else b) * (b - a) -/ split_ifs at * <;> constructor <;> nlinarith
lemma II_q (a b u v s t:ℝ) : II a b (fun x=>u*(x-a)+v*(x-a)^2+s*(b-x)+t*(b-x)^2)=(u+s)*(b-a)^2/2+(v+t)*(b-a)^3/3 := by
  have A := fun x:ℝ=>(hasDerivAt_id' x).sub_const a
  --> A : ∀ (x : ℝ), HasDerivAt (fun x => x - a) 1 x
  have B := fun x:ℝ=>(hasDerivAt_id' x).const_sub b
  --> B : ∀ (x : ℝ), HasDerivAt (fun x => b - x) (-1) x
  rw [II_d fun x=>((((((A x).pow 2).const_mul (u/2)).add (((A x).pow 3).const_mul (v/3))).sub (((B x).pow 2).const_mul (s/2))).sub (((B x).pow 3).const_mul (t/3))).congr_deriv (by norm_num; /-> x : ℝ  ⊢ u / 2 * (2 * (x - a)) + v / 3 * (3 * (x - a) ^ 2) + s / 2 * (2 * (b - x)) + t / 3 * (3 * (b - x) ^ 2) = … -/ ring)]
  --> ⊢ ((((fun y => u / 2 * ((fun x => x - a) ^ 2) y) + fun y => v / 3 * ((fun x => x - a) ^ 3) y) - fun y => s / 2 * ((fun x => b - x) ^ 2) y) - fun y => t / 3 * ((fun x => b - x) ^ 3) y) b - ((((fun y => u / 2 * ((fun x => x - a) ^ 2) y) + fun y => v / 3 * ((fun x => x - a) ^ 3) y) - fun y => s / 2 * ((fun x => b - x) ^ 2) y) - fun y => t / 3 * ((fun x => b - x) ^ 3) y) a = …
  simp; /-> ⊢ u / 2 * (b - a) ^ 2 + v / 3 * (b - a) ^ 3 - (-(s / 2 * (b - a) ^ 2) - t / 3 * (b - a) ^ 3) = … -/ ring
lemma poinc {q a b} {f g:ℝ → ℝ} (l:a ≤ b) (p:0 ≤ wt q a) (m:0 < Wt q b-Wt q a) (d:∀x,HasDerivAt f (g x) x) (cf:Continuous f) (cg:Continuous g) (z:II a b (fun x=>wt q x*f x)=0) {P:ℝ} (pp:0 < P) (hP:P=(b-a)^3*wt q b/(6*(Wt q b-Wt q a))) :
    II a b (fun x=>wt q x*f x^2) ≤ P*II a b (fun x=>wt q x*g x^2) := by
  have w : ∀x,a ≤ x → 0 ≤ wt q x := fun x h=>p.trans (wt_m q h)
  have c : Continuous fun x=>wt q x*f x := by fun_prop
  obtain ⟨F,hF⟩ : ∃F:ℝ → ℝ,F=fun x=>II a x fun x=>wt q x*f x := ⟨_,rfl⟩
  have dF : ∀x,HasDerivAt F (wt q x*f x) x := fun x=>hF ▸ (c.integral_hasStrictDerivAt a x).hasDerivAt
  have cF : Continuous F := continuous_iff_continuousAt.2 fun x=>(dF x).continuousAt
  have e : II a b (fun x=>wt q x*f x^2+F x*g x)=0 := by
    rw [II_d fun x=>((dF x).mul (d x)).congr_deriv (by ring)]; simp [hF,z]; /-> ⊢ (II a a fun x => wt q x * f x) = 0 ∨ f a = 0 -/ simp [II]
  lin at e
  --> e : ((II a b fun x => wt q x * f x ^ 2) + II a b fun x => F x * g x) = 0
  have N0 := II_nn (f:=fun x=>wt q x*f x^2) l fun x h _=>mul_nonneg (w x h) (sq_nonneg _)
  --> N0 : 0 ≤ II a b fun x => wt q x * f x ^ 2
  generalize hN:II a b (fun x=>wt q x*f x^2)=N at *
  --> N : ℝ;  hN : (II a b fun x => wt q x * f x ^ 2) = N;  e : (N + II a b fun x => F x * g x) = 0
  --> N0 : 0 ≤ N  ⊢ N ≤ P * II a b fun x => wt q x * g x ^ 2
  have := II_le (f:=fun x=>(-2*P)*(F x*g x)) (g:=fun x=>P^2*(wt q x*g x^2)+N*wt q b/(Wt q b-Wt q a)*((b-a)*(x-a)+(-1)*(x-a)^2+0*(b-x)+0*(b-x)^2)) l fun x u v=>by
    --> x : ℝ;  u : a ≤ x;  v : x ≤ b
    --> ⊢ -2 * P * (F x * g x) ≤ P ^ 2 * (wt q x * g x ^ 2) + N * wt q b / (Wt q b - Wt q a) * ((b - a) * (x - a) + -1 * (x - a) ^ 2 + 0 * (b - x) + 0 * (b - x) ^ 2)
    have A := cs u (fun x h _=>w x h) f
    --> A : (II a x fun x => wt q x * f x) ^ 2 ≤ II a x (wt q) * II a x fun x => wt q x * f x ^ 2
    have B := cs v (fun x h _=>w x (u.trans h)) f
    --> B : (II x b fun x => wt q x * f x) ^ 2 ≤ II x b (wt q) * II x b fun x => wt q x * f x ^ 2
    rw [II_w] at A B
    --> A : (II a x fun x => wt q x * f x) ^ 2 ≤ (Wt q x - Wt q a) * II a x fun x => wt q x * f x ^ 2
    --> B : (II x b fun x => wt q x * f x) ^ 2 ≤ (Wt q b - Wt q x) * II x b fun x => wt q x * f x ^ 2
    rw [eq_neg_of_add_eq_zero_right ((II_adj c a x b).trans z)] at B
    --> B : (-II a x fun x => wt q x * f x) ^ 2 ≤ (Wt q b - Wt q x) * II x b fun x => wt q x * f x ^ 2
    have C := (II_adj (by fun_prop) a x b).trans hN
    --> C : ((II a x fun x => wt q x * f x ^ 2) + II x b fun x => wt q x * f x ^ 2) = N
    obtain ⟨a1,a2⟩ := Wt_l p u; obtain ⟨b1,b2⟩ := Wt_l (w x u) v
    --> a1 : Wt q a ≤ Wt q x;  a2 : Wt q x - Wt q a ≤ wt q x * (x - a);  b1 : Wt q x ≤ Wt q b
    --> b2 : Wt q b - Wt q x ≤ wt q b * (b - x)
    have a3 := sub_nonneg.2 a1; have b3 := sub_nonneg.2 b1; have := sub_nonneg.2 u; have := sub_nonneg.2 v; have := w x u; have := w b l
    --> a3 : 0 ≤ Wt q x - Wt q a;  b3 : 0 ≤ Wt q b - Wt q x;  this✝² : 0 ≤ x - a;  this✝¹ : 0 ≤ b - x
    --> this✝ : 0 ≤ wt q x;  this : 0 ≤ wt q b
    have D : F x^2*(Wt q b-Wt q a) ≤ (wt q x*(x-a))*(wt q b*(b-x))*N := by
      grw [←a2,←b2]; rw [←C,hF]; /-> ⊢ (fun x => II a x fun x => wt q x * f x) x ^ 2 * (Wt q b - Wt q a) ≤ (Wt q x - Wt q a) * (Wt q b - Wt q x) * ((II a x fun x => wt q x * f x ^ 2) + II x b fun x => wt q x * f x ^ 2) -/ linear_combination (Wt q b-Wt q x)*A+(Wt q x-Wt q a)*B
    linear_combination amgm (w x u) (g:=N*wt q b/(Wt q b-Wt q a)*((x-a)*(b-x))) (p:=F x) (d:= -P*g x) (by positivity) (by linear_combination (le_div_iff₀ m).2 D)
  --> this : (II a b fun x => -2 * P * (F x * g x)) ≤ II a b fun x => P ^ 2 * (wt q x * g x ^ 2) + N * wt q b / (Wt q b - Wt q a) * ((b - a) * (x - a) + -1 * (x - a) ^ 2 + 0 * (b - x) + 0 * (b - x) ^ 2)
  rw [II_add (by fun_prop) (by fun_prop),II_mul,II_mul,II_mul,II_q] at this
  --> this : (-2 * P * II a b fun x => F x * g x) ≤ (P ^ 2 * II a b fun x => wt q x * g x ^ 2) + N * wt q b / (Wt q b - Wt q a) * ((b - a + 0) * (b - a) ^ 2 / 2 + (-1 + 0) * (b - a) ^ 3 / 3)
  apply le_of_mul_le_mul_left _ pp
  --> ⊢ P * N ≤ P * (P * II a b fun x => wt q x * g x ^ 2)
  rw [←div_div] at hP
  --> hP : P = (b - a) ^ 3 * wt q b / 6 / (Wt q b - Wt q a)
  linear_combination this+2*P*e-N*hP
def av (y q i:ℕ) (f:ℝ → ℝ) := (ms y q i)⁻¹*II (xs y q i) (xs y q (i+1)) fun x=>wt q x*f x
@[fun_prop] lemma av_c {X:Type} [TopologicalSpace X] (y q i) {f:X → ℝ → ℝ} (h:Continuous fun p:X×ℝ=>f p.1 p.2) : Continuous fun x=>av y q i (f x) := by unfold av; /-> ⊢ Continuous fun x => (ms y q i)⁻¹ * II (xs y q i) (xs y q (i + 1)) fun x_1 => wt q x_1 * f x x_1 -/ fun_prop
section
variable {y q i:ℕ} {f g:ℝ → ℝ}
lemma av_add (h:Continuous f) (k:Continuous g) : av y q i (fun x=>f x+g x)=av y q i f+av y q i g := by simp only [av,mul_add]; lin; /-> ⊢ (ms y q i)⁻¹ * ((II (xs y q i) (xs y q (i + 1)) fun x => wt q x * f x) + II (xs y q i) (xs y q (i + 1)) fun x => wt q x * g x) = ((ms y q i)⁻¹ * II (xs y q i) (xs y q (i + 1)) fun x => wt q x * f x) + (ms y q i)⁻¹ * II (xs y q i) (xs y q (i + 1)) fun x => wt q x * g x -/ ring
lemma av_sub (h:Continuous f) (k:Continuous g) : av y q i (fun x=>f x-g x)=av y q i f-av y q i g := by simp only [av,mul_sub]; lin; /-> ⊢ (ms y q i)⁻¹ * ((II (xs y q i) (xs y q (i + 1)) fun x => wt q x * f x) - II (xs y q i) (xs y q (i + 1)) fun x => wt q x * g x) = ((ms y q i)⁻¹ * II (xs y q i) (xs y q (i + 1)) fun x => wt q x * f x) - (ms y q i)⁻¹ * II (xs y q i) (xs y q (i + 1)) fun x => wt q x * g x -/ ring
lemma av_mul (c:ℝ) : av y q i (fun x=>c*f x)=c*av y q i f := by simp only [av,mul_left_comm _ c,II_mul]
lemma av_sum {ι:Type} (s:Finset ι) {f:ι → ℝ → ℝ} (h:∀i,Continuous (f i)) : av y q i (fun x=>∑j∈s,f j x)=∑j∈s,av y q i (f j) := by simp only [av,mul_sum]; lin; /-> ⊢ ((ms y q i)⁻¹ * ∑ i_1 ∈ s, II (xs y q i) (xs y q (i + 1)) fun x => wt q x * f i_1 x) = ∑ j ∈ s, (ms y q i)⁻¹ * II (xs y q i) (xs y q (i + 1)) fun x => wt q x * f j x -/ rw [mul_sum]
lemma av_p {f g:ℝ → ℝ → ℝ} (d:∀t x,HasDerivAt (f · x) (g t x) t) (t) (h:Continuous (fun p:ℝ×ℝ=>f p.1 p.2):=by fun_prop) (k:Continuous (fun p:ℝ×ℝ=>g p.1 p.2):=by fun_prop) : HasDerivAt (fun t=>av y q i (f t)) (av y q i (g t)) t :=
  (II_p _ _ (fun t x=>(d t x).const_mul (wt q x)) t (by fun_prop) (by fun_prop)).const_mul _
macro "lav" l:(Lean.Parser.Tactic.location)? : tactic => `(tactic| simp (disch:=first | fun_prop | (intro _; fun_prop)) only [av_add,av_sub,av_mul,av_sum] $[$l]?)
structure Cell (y q i:ℕ) : Prop where
  lt : xs y q i < xs y q (i+1)
  w : 0 ≤ wt q (xs y q i)
  e0 : 0 ≤ eta y q i
  e1 : eta y q i < al y
variable (c:Cell y q i)
include c
lemma Cell.m : 0 < ms y q i := by have := c.lt; have := c.w; unfold ms Wt wt at *; /-> this✝ : xs y q i < xs y q (i + 1);  this : 0 ≤ if q = 0 then 1 else xs y q i  ⊢ 0 < (if q = 0 then xs y q (i + 1) else xs y q (i + 1) ^ 2 / 2) - if q = 0 then xs y q i else xs y q i ^ 2 / 2 -/ split_ifs at * <;> nlinarith
lemma Cell.wb : 0 < wt q (xs y q (i+1)) := by have := c.lt; have := c.w; unfold wt at *; /-> this✝ : xs y q i < xs y q (i + 1);  this : 0 ≤ if q = 0 then 1 else xs y q i  ⊢ 0 < if q = 0 then 1 else xs y q (i + 1) -/ split_ifs at * <;> linarith
lemma Cell.eq (f:ℝ → ℝ) : II (xs y q i) (xs y q (i+1)) (fun x=>wt q x*f x)=ms y q i*av y q i f := (mul_inv_cancel_left₀ c.m.ne' _).symm
lemma Cell.const (t:ℝ) : av y q i (fun _=>t)=t := by rw [av,II_mulr,II_w]; /-> ⊢ (ms y q i)⁻¹ * ((Wt q (xs y q (i + 1)) - Wt q (xs y q i)) * t) = t -/ exact inv_mul_cancel_left₀ c.m.ne' _
lemma Cell.le (f g:ℝ → ℝ) (p:∀x,xs y q i ≤ x → x ≤ xs y q (i+1) → f x ≤ g x) (h:Continuous f:=by fun_prop) (k:Continuous g:=by fun_prop) : av y q i f ≤ av y q i g :=
  mul_le_mul_of_nonneg_left (II_le c.lt.le fun x u v=>mul_le_mul_of_nonneg_left (p x u v) (c.w.trans (wt_m q u))) (inv_pos.2 c.m).le
lemma Cell.jen (f:ℝ → ℝ) (h:Continuous f:=by fun_prop) : av y q i f^2 ≤ av y q i fun x=>f x^2 := by
  have := c.le (fun x=>2*av y q i f*f x) (fun x=>f x^2+av y q i f^2) fun x _ _=>by linear_combination sq_nonneg (f x-av y q i f)
  --> this : (av y q i fun x => 2 * av y q i f * f x) ≤ av y q i fun x => f x ^ 2 + av y q i f ^ 2
  lav at this; rw [c.const] at this; /-> this : 2 * av y q i f * av y q i f ≤ (av y q i fun x => f x ^ 2) + av y q i f ^ 2 -/ linarith
lemma Cell.mom (n:ℕ) : av y q i (fun x=>(Wt q x-md y q i)^n)=((ms y q i/2)^(n+1)-(-ms y q i/2)^(n+1))/(n+1)/ms y q i := by
  rw [av,II_d fun x=>((((Wt_d q x).sub_const (md y q i)).fun_pow (n+1)).div_const (n+1)).congr_deriv (by simp; field_simp),inv_mul_eq_div,←sub_div]
  --> ⊢ ((Wt q (xs y q (i + 1)) - md y q i) ^ (n + 1) - (Wt q (xs y q i) - md y q i) ^ (n + 1)) / (↑n + 1) / ms y q i = …
  congr 4 <;> unfold md ms <;> ring
lemma Cell.osc (b:ℝ) {x} (u:xs y q i ≤ x) (v:x ≤ xs y q (i+1)) : -(|b| *ms y q i/2) ≤ b*(Wt q x-md y q i) := by
  have := (Wt_l c.w u).1; have := (Wt_l (c.w.trans (wt_m q u)) v).1
  --> this✝ : Wt q (xs y q i) ≤ Wt q x;  this : Wt q x ≤ Wt q (xs y q (i + 1))
  unfold ms md; /-> ⊢ -(|b| * (Wt q (xs y q (i + 1)) - Wt q (xs y q i)) / 2) ≤ b * (Wt q x - (Wt q (xs y q (i + 1)) + Wt q (xs y q i)) / 2) -/ rcases abs_cases b with ⟨e,_⟩|⟨e,_⟩ <;> rw [e] <;> nlinarith
lemma Cell.pot (d:∀x,HasDerivAt f (g x) x) (cf:Continuous f) (cg:Continuous g) (m b e:ℝ) (p:0 < e) (l:e ≤ eta y q i/po y q i+m-|b| *ms y q i/2) :
    (m-b^2*ms y q i^2/12/e)*av y q i f^2 ≤ eta y q i*av y q i (fun x=>g x^2)+av y q i fun x=>(m+b*(Wt q x-md y q i))*f x^2 := by
  have M := c.m
  --> M : 0 < ms y q i
  have P : 0 < po y q i := by have := c.wb; have := sub_pos.2 c.lt; unfold po hh; /-> this✝ : 0 < wt q (xs y q (i + 1));  this : 0 < xs y q (i + 1) - xs y q i  ⊢ 0 < (xs y q (i + 1) - xs y q i) ^ 3 * wt q (xs y q (i + 1)) / (6 * ms y q i) -/ positivity
  generalize hA:av y q i f=A
  --> A : ℝ;  hA : av y q i f = A  ⊢ (m - b ^ 2 * ms y q i ^ 2 / 12 / e) * A ^ 2 ≤ …
  have z : av y q i (fun x=>f x-A)=0 := by lav; /-> ⊢ (av y q i f - av y q i fun x => A) = 0 -/ simp [c.const,hA]
  have Q := poinc c.lt.le c.w M (fun x=>(d x).sub_const A) (by fun_prop) cg (by rw [c.eq,z,mul_zero]) P rfl
  --> Q : (II (xs y q i) (xs y q (i + 1)) fun x => wt q x * (f x - A) ^ 2) ≤ po y q i * II (xs y q i) (xs y q (i + 1)) fun x => wt q x * g x ^ 2
  rw [c.eq,c.eq,mul_left_comm,mul_le_mul_iff_right₀ M,←div_le_iff₀' P] at Q
  --> Q : (av y q i fun x => (f x - A) ^ 2) / po y q i ≤ av y q i fun x => g x ^ 2
  have R := c.le (fun x=>2*m*A*(f x-A)+b*A^2*(Wt q x-md y q i)^1+m*A^2-b^2*A^2/e*(Wt q x-md y q i)^2-eta y q i/po y q i*(f x-A)^2) (fun x=>(m+b*(Wt q x-md y q i))*f x^2) fun x u v=>by
    --> x : ℝ;  u : xs y q i ≤ x;  v : x ≤ xs y q (i + 1)
    --> ⊢ 2 * m * A * (f x - A) + b * A ^ 2 * (Wt q x - md y q i) ^ 1 + m * A ^ 2 - b ^ 2 * A ^ 2 / e * (Wt q x - md y q i) ^ 2 - eta y q i / po y q i * (f x - A) ^ 2 ≤ …
    linear_combination (f x-A)^2*(l+c.osc b u v)+amgm p.le (g:=b^2*A^2/e*(Wt q x-md y q i)^2) (p:= -b*A*(Wt q x-md y q i)) (d:=f x-A) (by positivity) (le_of_eq (by field_simp))
  --> R : (av y q i fun x => 2 * m * A * (f x - A) + b * A ^ 2 * (Wt q x - md y q i) ^ 1 + m * A ^ 2 - b ^ 2 * A ^ 2 / e * (Wt q x - md y q i) ^ 2 - eta y q i / po y q i * (f x - A) ^ 2) ≤ av y q i fun x => (m + b * (Wt q x - md y q i)) * f x ^ 2
  lav at R; simp only [c.const,hA,c.mom] at R
  --> R : (2 * m * A * (A - A) + b * A ^ 2 * (((ms y q i / 2) ^ (1 + 1) - (-ms y q i / 2) ^ (1 + 1)) / (↑1 + 1) / ms y q i) + m * A ^ 2 - b ^ 2 * A ^ 2 / e * (((ms y q i / 2) ^ (2 + 1) - (-ms y q i / 2) ^ (2 + 1)) / (↑2 + 1) / ms y q i) - eta y q i / po y q i * av y q i fun x => (f x - A) ^ 2) ≤ …
  refine le_trans (le_of_eq ?_) (add_le_add (mul_le_mul_of_nonneg_left Q c.e0) R)
  --> ⊢ … = eta y q i * ((av y q i fun x => (f x - A) ^ 2) / po y q i) + (2 * m * A * (A - A) + b * A ^ 2 * (((ms y q i / 2) ^ (1 + 1) - (-ms y q i / 2) ^ (1 + 1)) / (↑1 + 1) / ms y q i) + m * A ^ 2 - b ^ 2 * A ^ 2 / e * (((ms y q i / 2) ^ (2 + 1) - (-ms y q i / 2) ^ (2 + 1)) / (↑2 + 1) / ms y q i) - eta y q i / po y q i * av y q i fun x => (f x - A) ^ 2)
  push_cast; field_simp; /-> ⊢ (m * 12 * e - b ^ 2 * ms y q i ^ 2) * A ^ 2 * po y q i * 2 ^ 3 * (1 + 1) * (2 + 1) = 12 * ((e * eta y q i * av y q i fun x => (f x - A) ^ 2) * 2 ^ 3 * (1 + 1) * (2 + 1) + (A ^ 2 * po y q i * (e * 2 * ((1 - 1) * (m * 2 ^ 3 * (1 + 1) + b * ms y q i) + m * 2 ^ 2 * (1 + 1)) * (2 + 1) - b ^ 2 * ms y q i ^ 2 * (1 + 1) * (1 - -1)) - (e * eta y q i * av y q i fun x => (f x - A) ^ 2) * 2 ^ 3 * (1 + 1) * (2 + 1))) -/ ring
lemma Cell.flux (d:∀x,HasDerivAt f (g x) x) (cf:Continuous f) (cg:Continuous g) (s t:ℝ) (z:s=0∨0 < wt q (xs y q i)) :
    2*t*(f (xs y q (i+1))-av y q i f)+2*s*(av y q i f-f (xs y q i))-t^2*cR y q i-s^2*cL y q i ≤ ms y q i*av y q i fun x=>g x^2 := by
  have M := c.m; have l := c.lt; have w := c.w; have E := c.eq
  --> M : 0 < ms y q i;  l : xs y q i < xs y q (i + 1);  w : 0 ≤ wt q (xs y q i)
  --> E : ∀ (f : ℝ → ℝ), (II (xs y q i) (xs y q (i + 1)) fun x => wt q x * f x) = ms y q i * av y q i f
  have hM : ms y q i=Wt q (xs y q (i+1))-Wt q (xs y q i) := rfl
  unfold cR cL hh
  --> ⊢ … - t ^ 2 * (((xs y q (i + 1) - xs y q i) ^ 2 / 2 - (xs y q (i + 1) - xs y q i) ^ 3 / 3 * if q = 0 then 0 else 1 / (2 * xs y q (i + 1))) / ms y q i) - s ^ 2 * (((xs y q (i + 1) - xs y q i) ^ 2 / 2 + (xs y q (i + 1) - xs y q i) ^ 3 / 3 * if q = 0 then 0 else 1 / (2 * xs y q i)) / ms y q i) ≤ …
  generalize xs y q i=a at *; generalize xs y q (i+1)=b at *; generalize ms y q i=m at *
  --> a : ℝ;  z : s = 0 ∨ 0 < wt q a;  w : 0 ≤ wt q a;  b : ℝ;  l : a < b;  m : ℝ;  M : 0 < m
  --> E : ∀ (f : ℝ → ℝ), (II a b fun x => wt q x * f x) = m * av y q i f;  hM : m = Wt q b - Wt q a
  --> ⊢ 2 * t * (f b - av y q i f) + 2 * s * (av y q i f - f a) - t ^ 2 * (((b - a) ^ 2 / 2 - (b - a) ^ 3 / 3 * if q = 0 then 0 else 1 / (2 * b)) / m) - s ^ 2 * (((b - a) ^ 2 / 2 + (b - a) ^ 3 / 3 * if q = 0 then 0 else 1 / (2 * a)) / m) ≤ m * av y q i fun x => g x ^ 2
  generalize h1:(if q=0 then 0 else 1/(2*b):ℝ)=k1; generalize h2:(if q=0 then 0 else 1/(2*a):ℝ)=k2
  --> k1 : ℝ;  h1 : (if q = 0 then 0 else 1 / (2 * b)) = k1;  k2 : ℝ
  --> h2 : (if q = 0 then 0 else 1 / (2 * a)) = k2
  --> ⊢ … - t ^ 2 * (((b - a) ^ 2 / 2 - (b - a) ^ 3 / 3 * k1) / m) - s ^ 2 * (((b - a) ^ 2 / 2 + (b - a) ^ 3 / 3 * k2) / m) ≤ m * av y q i fun x => g x ^ 2
  have e := II_d (a:=a) (b:=b) (g:=fun x=>(t-s)/m*(wt q x*f x)+(s+(t-s)/m*(Wt q x-Wt q a))*g x) fun x=>(((((Wt_d q x).sub_const (Wt q a)).const_mul ((t-s)/m)).const_add s).mul (d x)).congr_deriv (by ring)
  --> e : (II a b fun x => (t - s) / m * (wt q x * f x) + (s + (t - s) / m * (Wt q x - Wt q a)) * g x) = ((fun x => s + (t - s) / m * (Wt q x - Wt q a)) * f) b - ((fun x => s + (t - s) / m * (Wt q x - Wt q a)) * f) a
  lin at e; simp only [Pi.mul_apply,E,←hM] at e
  --> e : ((t - s) / m * (m * av y q i f) + II a b fun x => …) = (s + (t - s) / m * m) * f b - (s + (t - s) / m * (Wt q a - Wt q a)) * f a
  have R := II_le (f:=fun x=>2*((s+(t-s)/m*(Wt q x-Wt q a))*g x)) (g:=fun x=>wt q x*g x^2+m⁻¹*(t^2*(x-a)+(-t^2*k1)*(x-a)^2+s^2*(b-x)+s^2*k2*(b-x)^2)) l.le fun x u v=>by
    --> x : ℝ;  u : a ≤ x;  v : x ≤ b
    --> ⊢ 2 * ((s + (t - s) / m * (Wt q x - Wt q a)) * g x) ≤ wt q x * g x ^ 2 + m⁻¹ * (t ^ 2 * (x - a) + -t ^ 2 * k1 * (x - a) ^ 2 + s ^ 2 * (b - x) + s ^ 2 * k2 * (b - x) ^ 2)
    have u' := sub_nonneg.2 u; have v' := sub_nonneg.2 v
    --> u' : 0 ≤ x - a;  v' : 0 ≤ b - x
    have wx := w.trans (wt_m q u)
    --> wx : 0 ≤ wt q x
    obtain ⟨A,B,C,D⟩ : 0 ≤ 1-k1*(x-a) ∧ 0 ≤ k2 ∧ Wt q x-Wt q a ≤ wt q x*((x-a)*(1-k1*(x-a))) ∧ s^2*(Wt q b-Wt q x) ≤ s^2*(wt q x*((b-x)*(1+k2*(b-x)))) := by
      clear e E hM; subst h1 h2; by_cases h:q=0
      --> h : q = 0
      --> ⊢ 0 ≤ 1 - (if q = 0 then 0 else 1 / (2 * b)) * (x - a) ∧ (0 ≤ if q = 0 then 0 else 1 / (2 * a)) ∧ Wt q x - Wt q a ≤ wt q x * ((x - a) * (1 - (if q = 0 then 0 else 1 / (2 * b)) * (x - a))) ∧ s ^ 2 * (Wt q b - Wt q x) ≤ s ^ 2 * (wt q x * ((b - x) * (1 + (if q = 0 then 0 else 1 / (2 * a)) * (b - x))))
      · simp [wt,Wt,h]
      --> h : ¬q = 0
      --> ⊢ 0 ≤ 1 - (if q = 0 then 0 else 1 / (2 * b)) * (x - a) ∧ (0 ≤ if q = 0 then 0 else 1 / (2 * a)) ∧ Wt q x - Wt q a ≤ wt q x * ((x - a) * (1 - (if q = 0 then 0 else 1 / (2 * b)) * (x - a))) ∧ s ^ 2 * (Wt q b - Wt q x) ≤ s ^ 2 * (wt q x * ((b - x) * (1 + (if q = 0 then 0 else 1 / (2 * a)) * (b - x))))
      simp only [wt,Wt,h,if_false] at *
      --> z : s = 0 ∨ 0 < a;  w : 0 ≤ a;  wx : 0 ≤ x;  h : ¬False
      --> ⊢ 0 ≤ 1 - 1 / (2 * b) * (x - a) ∧ 0 ≤ 1 / (2 * a) ∧ x ^ 2 / 2 - a ^ 2 / 2 ≤ x * ((x - a) * (1 - 1 / (2 * b) * (x - a))) ∧ s ^ 2 * (b ^ 2 / 2 - x ^ 2 / 2) ≤ s ^ 2 * (x * ((b - x) * (1 + 1 / (2 * a) * (b - x))))
      have b0 := w.trans_lt l
      --> b0 : 0 < b
      refine ⟨by field_simp; linarith,by positivity,by field_simp; linear_combination (x-a)^2*v,?_⟩
      --> ⊢ s ^ 2 * (b ^ 2 / 2 - x ^ 2 / 2) ≤ s ^ 2 * (x * ((b - x) * (1 + 1 / (2 * a) * (b - x))))
      rcases z with z|z; /-> z : s = 0 -/ simp [z]
      --> z : 0 < a
      gcongr _*?_; field_simp; /-> ⊢ (b ^ 2 - x ^ 2) * a ≤ x * (b - x) * (2 * a + (b - x)) -/ linear_combination (b-x)^2*u
    refine amgm wx (le_trans (b:=m⁻¹*(t^2*(x-a)*(1-k1*(x-a))+s^2*(b-x)+s^2*k2*(b-x)^2)) (by positivity) (le_of_eq (by ring))) ?_
    --> ⊢ … ^ 2 ≤ wt q x * (m⁻¹ * …)
    have F := mul_nonneg (sub_nonneg.2 (Wt_l w u).1) (sub_nonneg.2 (Wt_l wx v).1)
    --> F : 0 ≤ (Wt q x - Wt q a) * (Wt q b - Wt q x)
    rw [show Wt q b=m+Wt q a by linarith] at F D
    --> D : s ^ 2 * (m + Wt q a - Wt q x) ≤ s ^ 2 * (wt q x * ((b - x) * (1 + k2 * (b - x))))
    --> F : 0 ≤ (Wt q x - Wt q a) * (m + Wt q a - Wt q x)
    field_simp; /-> ⊢ (s * m + (t - s) * (Wt q x - Wt q a)) ^ 2 ≤ m * wt q x * (t ^ 2 * (x - a) * (1 + -((x - a) * k1)) + s ^ 2 * (b - x) + s ^ 2 * (b - x) ^ 2 * k2) -/ linear_combination (t-s)^2*F+m*t^2*C+m*D
  --> R : (II a b fun x => 2 * ((s + (t - s) / m * (Wt q x - Wt q a)) * g x)) ≤ II a b fun x => wt q x * g x ^ 2 + m⁻¹ * (t ^ 2 * (x - a) + -t ^ 2 * k1 * (x - a) ^ 2 + s ^ 2 * (b - x) + s ^ 2 * k2 * (b - x) ^ 2)
  rw [II_add (by fun_prop) (by fun_prop),II_mul,II_mul,II_q,E] at R
  --> R : (2 * II a b fun x => … * g x) ≤ (m * av y q i fun x => g x ^ 2) + m⁻¹ * ((t ^ 2 + s ^ 2) * (b - a) ^ 2 / 2 + (-t ^ 2 * k1 + s ^ 2 * k2) * (b - a) ^ 3 / 3)
  rw [←mul_assoc,div_mul_cancel₀ _ M.ne'] at e
  --> e : ((t - s) * av y q i f + …) = (s + (t - s)) * f b - …
  linear_combination R-2*e
end
lemma chain {y q} (c:∀i < nn q,Cell y q i) {f g:ℝ → ℝ} (d:∀x,HasDerivAt f (g x) x) (cf:Continuous f) (cg:Continuous g) :
    ∑i∈range (nn q),dd y q i*(av y q i f-av y q (i-1) f)^2 ≤ ∑i∈range (nn q),(al y-eta y q i)*(ms y q i*av y q i fun x=>g x^2) := by
  let t (i) := dd y q i*(av y q i f-av y q (i-1) f)
  let B (i) := 2*t i*(f (xs y q i)-av y q (i-1) f)-t i^2*(cR y q (i-1)/(al y-eta y q (i-1)))
  have e : ∑i∈range (nn q),(B (i+1)-B i)=0 := by rw [sum_range_sub]; /-> ⊢ B (nn q) - B 0 = 0 -/ simp [B,t,dd]
  rw [←add_zero (∑i∈_,dd y q i*_),←e,←sum_add_distrib]
  --> ⊢ ∑ x ∈ range (nn q), (dd y q x * (av y q x f - av y q (x - 1) f) ^ 2 + (B (x + 1) - B x)) ≤ …
  refine sum_le_sum fun i p=>?_
  --> i : ℕ;  p : i ∈ range (nn q)
  --> ⊢ dd y q i * (av y q i f - av y q (i - 1) f) ^ 2 + (B (i + 1) - B i) ≤ …
  rw [mem_range] at p
  --> p : i < nn q
  have k := sub_pos.2 (c i p).e1
  --> k : 0 < al y - eta y q i
  refine le_trans (le_of_eq ?_) (mul_le_mul_of_nonneg_left ((c i p).flux d cf cg (t i/(al y-eta y q i)) (t (i+1)/(al y-eta y q i)) ?_) k.le)
  --> ⊢ … = (al y - eta y q i) * (2 * (t (i + 1) / (al y - eta y q i)) * (f (xs y q (i + 1)) - av y q i f) + 2 * (t i / (al y - eta y q i)) * (av y q i f - f (xs y q i)) - (t (i + 1) / (al y - eta y q i)) ^ 2 * cR y q i - (t i / (al y - eta y q i)) ^ 2 * cL y q i)
  · have : dd y q i^2*(cR y q (i-1)/(al y-eta y q (i-1))+cL y q i/(al y-eta y q i))=dd y q i := by
      unfold dd; generalize cR y q (i-1)/_+_=r; /-> r : ℝ  ⊢ (if 0 < i ∧ i < nn q then 1 / r else 0) ^ 2 * r = if 0 < i ∧ i < nn q then 1 / r else 0 -/ split_ifs <;> by_cases h:r=0 <;> simp [h,sq]
    simp only [B,Nat.add_sub_cancel]; generalize t (i+1)=T; simp only [t]
    --> T : ℝ  ⊢ (long)
    generalize al y-eta y q i=κ at *; generalize cR y q (i-1)/_=r at *
    --> κ : ℝ;  k : 0 < κ;  r : ℝ;  this : dd y q i ^ 2 * (r + cL y q i / κ) = dd y q i  ⊢ (long)
    linear_combination (norm:=(field_simp; ring)) (av y q i f-av y q (i-1) f)^2*this
  --> ⊢ t i / (al y - eta y q i) = 0 ∨ 0 < wt q (xs y q i)
  · cases i with
    --> p : 0 < nn q;  k : 0 < al y - eta y q 0  ⊢ t 0 / (al y - eta y q 0) = 0 ∨ 0 < wt q (xs y q 0)
    | zero => simp [t]
    --> p : i + 1 < nn q;  k : 0 < al y - eta y q (i + 1)
    --> ⊢ t (i + 1) / (al y - eta y q (i + 1)) = 0 ∨ 0 < wt q (xs y q (i + 1))
    | succ i => exact .inr (c i (by omega)).wb
def Q2 (y:ℕ) (a:ℕ → ℕ → ℝ) := ∑j∈range (nn 0),∑i∈range (nn 1),(ms y 0 j*ms y 1 i*vv y i j*a i j^2+ms y 0 j*dd y 1 i*(a i j-a (i-1) j)^2+dd y 0 j*ms y 1 i*(a i j-a i (j-1))^2)
def aa (y) (f:ℝ → ℝ → ℝ) (i j) := av y 1 i fun r=>av y 0 j (f r)
def tot (y) (f:ℝ → ℝ → ℝ) := ∑j∈range (nn 0),∑i∈range (nn 1),ms y 0 j*ms y 1 i*aa y f i j
structure Grid (y:ℕ) : Prop where
  z : ∀i < nn 0,Cell y 0 i
  r : ∀i < nn 1,Cell y 1 i
  d : ∀i < nn 0,0 ≤ dd y 0 i
  a : 0 < al y
def Under (y) (V:ℝ → ℝ → ℝ) := ∀i < nn 1,∀j < nn 0,∃m b c,vv y i j=fin y i j m b c ∧ -1000000000000 < vv y i j ∧ ∀r z,xs y 1 i ≤ r → r ≤ xs y 1 (i+1) → xs y 0 j ≤ z → z ≤ xs y 0 (j+1) → m+b*(Wt 1 r-md y 1 i)+c*(Wt 0 z-md y 0 j) ≤ V r z
lemma plane {y} (G:Grid y) {V f g h:ℝ → ℝ → ℝ} (U:Under y V) (cV:Continuous fun p:ℝ×ℝ=>V p.1 p.2) (cf:Continuous fun p:ℝ×ℝ=>f p.1 p.2) (cg:Continuous fun p:ℝ×ℝ=>g p.1 p.2) (ch:Continuous fun p:ℝ×ℝ=>h p.1 p.2)
    (dg:∀r z,HasDerivAt (f · z) (g r z) r) (dh:∀r z,HasDerivAt (f r) (h r z) z) : Q2 y (aa y f) ≤ tot y fun r z=>al y*g r z^2+al y*h r z^2+V r z*f r z^2 := by
  have D := fun j r=>av_p (y:=y) (q:=0) (i:=j) dg r
  --> D : ∀ (j : ℕ) (r : ℝ), HasDerivAt (fun t => av y 0 j (f t)) (av y 0 j (g r)) r
  have A := sum_le_sum (s:=range (nn 0)) fun j p=>mul_le_mul_of_nonneg_left (chain G.r (D j) (by fun_prop) (by fun_prop)) (G.z j (mem_range.1 p)).m.le
  --> A : ∑ i ∈ range (nn 0), ms y 0 i * ∑ i_1 ∈ range (nn 1), dd y 1 i_1 * ((av y 1 i_1 fun t => av y 0 i (f t)) - av y 1 (i_1 - 1) fun t => av y 0 i (f t)) ^ 2 ≤ ∑ i ∈ range (nn 0), ms y 0 i * ∑ i_1 ∈ range (nn 1), (al y - eta y 1 i_1) * (ms y 1 i_1 * av y 1 i_1 fun x => av y 0 i (g x) ^ 2)
  have B := sum_le_sum (s:=range (nn 1)) fun i p=>mul_le_mul_of_nonneg_left ((G.r i (mem_range.1 p)).le _ _ fun r _ _=>chain G.z (dh r) (by fun_prop) (by fun_prop)) (G.r i (mem_range.1 p)).m.le
  --> B : (∑ i ∈ range (nn 1), ms y 1 i * av y 1 i fun r => ∑ i ∈ range (nn 0), dd y 0 i * (av y 0 i (f r) - av y 0 (i - 1) (f r)) ^ 2) ≤ ∑ i ∈ range (nn 1), ms y 1 i * av y 1 i fun r => ∑ i ∈ range (nn 0), (al y - eta y 0 i) * (ms y 0 i * av y 0 i fun x => h r x ^ 2)
  lav at B; simp only [mul_sum] at A B; simp only [sum_comm (s:=range (nn 1))] at B
  --> A : ∑ x ∈ range (nn 0), ∑ i ∈ range (nn 1), ms y 0 x * (dd y 1 i * ((av y 1 i fun t => av y 0 x (f t)) - av y 1 (i - 1) fun t => av y 0 x (f t)) ^ 2) ≤ ∑ x ∈ range (nn 0), ∑ i ∈ range (nn 1), ms y 0 x * ((al y - eta y 1 i) * (ms y 1 i * av y 1 i fun x_1 => av y 0 x (g x_1) ^ 2))
  --> B : ∑ y_1 ∈ range (nn 0), ∑ x ∈ range (nn 1), ms y 1 x * (dd y 0 y_1 * av y 1 x fun x => (av y 0 y_1 (f x) - av y 0 (y_1 - 1) (f x)) ^ 2) ≤ ∑ y_1 ∈ range (nn 0), ∑ x ∈ range (nn 1), ms y 1 x * ((al y - eta y 0 y_1) * (ms y 0 y_1 * av y 1 x fun x => av y 0 y_1 fun x_1 => h x x_1 ^ 2))
  rw [←sub_nonneg]; refine (sub_nonneg.2 (add_le_add A B)).trans ?_
  simp only [Q2,tot,←sum_add_distrib,←sum_sub_distrib]
  refine sum_le_sum fun j q=>sum_le_sum fun i p=>?_
  --> j : ℕ;  q : j ∈ range (nn 0);  i : ℕ;  p : i ∈ range (nn 1)  ⊢ (long)
  rw [mem_range] at p q
  --> q : j < nn 0;  p : i < nn 1  ⊢ (long)
  have R := G.r i p; have Z := G.z j q
  --> R : Cell y 1 i;  Z : Cell y 0 j  ⊢ (long)
  obtain ⟨m,b,c,e,l,u⟩ := U i p j q
  --> m b c : ℝ;  e : vv y i j = fin y i j m b c;  l : -1000000000000 < vv y i j
  --> u : ∀ (r z : ℝ), xs y 1 i ≤ r → r ≤ xs y 1 (i + 1) → xs y 0 j ≤ z → z ≤ xs y 0 (j + 1) → m + b * (Wt 1 r - md y 1 i) + c * (Wt 0 z - md y 0 j) ≤ V r z
  --> ⊢ (long)
  simp only [fin] at e
  split_ifs at e with k; swap; /-> k : ¬(0 < eta y 0 j / po y 0 j + m - |b| * ms y 1 i / 2 - |c| * ms y 0 j / 2 ∧ 0 < eta y 1 i / po y 1 i + (m - c ^ 2 * ms y 0 j ^ 2 / 12 / (eta y 0 j / po y 0 j + m - |b| * ms y 1 i / 2 - |c| * ms y 0 j / 2)) - |b| * ms y 1 i / 2);  e : vv y i j = -1000000000000  ⊢ (long) -/ linarith
  --> k : 0 < eta y 0 j / po y 0 j + m - |b| * ms y 1 i / 2 - |c| * ms y 0 j / 2 ∧ 0 < eta y 1 i / po y 1 i + (m - c ^ 2 * ms y 0 j ^ 2 / 12 / (eta y 0 j / po y 0 j + m - |b| * ms y 1 i / 2 - |c| * ms y 0 j / 2)) - |b| * ms y 1 i / 2
  --> e : vv y i j = m - c ^ 2 * ms y 0 j ^ 2 / 12 / (eta y 0 j / po y 0 j + m - |b| * ms y 1 i / 2 - |c| * ms y 0 j / 2) - b ^ 2 * ms y 1 i ^ 2 / 12 / (eta y 1 i / po y 1 i + (m - c ^ 2 * ms y 0 j ^ 2 / 12 / (eta y 0 j / po y 0 j + m - |b| * ms y 1 i / 2 - |c| * ms y 0 j / 2)) - |b| * ms y 1 i / 2)
  --> ⊢ (long)
  have P1 := R.pot (D j) (by fun_prop) (by fun_prop) _ b _ k.2 le_rfl
  rw [←e] at P1
  --> P1 : vv y i j * (av y 1 i fun t => av y 0 j (f t)) ^ 2 ≤ (eta y 1 i * av y 1 i fun x => av y 0 j (g x) ^ 2) + av y 1 i fun x => (m - c ^ 2 * ms y 0 j ^ 2 / 12 / (eta y 0 j / po y 0 j + m - |b| * ms y 1 i / 2 - |c| * ms y 0 j / 2) + b * (Wt 1 x - md y 1 i)) * av y 0 j (f x) ^ 2
  --> ⊢ (long)
  have k1 := k.1
  --> k1 : 0 < eta y 0 j / po y 0 j + m - |b| * ms y 1 i / 2 - |c| * ms y 0 j / 2  ⊢ (long)
  generalize he:eta y 0 j/po y 0 j+m-|b| *ms y 1 i/2-|c| *ms y 0 j/2=ε at P1 k1
  --> ε : ℝ;  he : eta y 0 j / po y 0 j + m - |b| * ms y 1 i / 2 - |c| * ms y 0 j / 2 = ε
  --> P1 : … ≤ … + av y 1 i fun x => (m - c ^ 2 * ms y 0 j ^ 2 / 12 / ε + b * (Wt 1 x - md y 1 i)) * av y 0 j (f x) ^ 2
  --> k1 : 0 < ε  ⊢ (long)
  have P2 := R.le (fun r=>(m-c^2*ms y 0 j^2/12/ε+b*(Wt 1 r-md y 1 i))*av y 0 j (f r)^2) (fun r=>eta y 0 j*av y 0 j (fun z=>h r z^2)+av y 0 j fun z=>V r z*f r z^2) fun r s t=>by
    --> r : ℝ;  s : xs y 1 i ≤ r;  t : r ≤ xs y 1 (i + 1)
    --> ⊢ (m - c ^ 2 * ms y 0 j ^ 2 / 12 / ε + b * (Wt 1 r - md y 1 i)) * av y 0 j (f r) ^ 2 ≤ (eta y 0 j * av y 0 j fun z => h r z ^ 2) + av y 0 j fun z => V r z * f r z ^ 2
    have a := Z.pot (dh r) (by fun_prop) (by fun_prop) (m+b*(Wt 1 r-md y 1 i)) c ε k1 (by linarith [R.osc b s t])
    --> a : (m + b * (Wt 1 r - md y 1 i) - c ^ 2 * ms y 0 j ^ 2 / 12 / ε) * av y 0 j (f r) ^ 2 ≤ (eta y 0 j * av y 0 j fun x => h r x ^ 2) + av y 0 j fun x => (m + b * (Wt 1 r - md y 1 i) + c * (Wt 0 x - md y 0 j)) * f r x ^ 2
    have b := Z.le _ _ fun z v w=>mul_le_mul_of_nonneg_right (u r z s t v w) (sq_nonneg (f r z))
    --> u : ∀ (r z : ℝ), xs y 1 i ≤ r → r ≤ xs y 1 (i + 1) → xs y 0 j ≤ z → z ≤ xs y 0 (j + 1) → m + b✝ * (Wt 1 r - md y 1 i) + c * (Wt 0 z - md y 0 j) ≤ V r z
    --> k : 0 < eta y 0 j / po y 0 j + m - |b✝| * ms y 1 i / 2 - |c| * ms y 0 j / 2 ∧ 0 < eta y 1 i / po y 1 i + (m - c ^ 2 * ms y 0 j ^ 2 / 12 / (eta y 0 j / po y 0 j + m - |b✝| * ms y 1 i / 2 - |c| * ms y 0 j / 2)) - |b✝| * ms y 1 i / 2
    --> e : vv y i j = m - c ^ 2 * ms y 0 j ^ 2 / 12 / (eta y 0 j / po y 0 j + m - |b✝| * ms y 1 i / 2 - |c| * ms y 0 j / 2) - b✝ ^ 2 * ms y 1 i ^ 2 / 12 / (eta y 1 i / po y 1 i + (m - c ^ 2 * ms y 0 j ^ 2 / 12 / (eta y 0 j / po y 0 j + m - |b✝| * ms y 1 i / 2 - |c| * ms y 0 j / 2)) - |b✝| * ms y 1 i / 2)
    --> he : eta y 0 j / po y 0 j + m - |b✝| * ms y 1 i / 2 - |c| * ms y 0 j / 2 = ε
    --> P1 : … ≤ … + av y 1 i fun x => (m - c ^ 2 * ms y 0 j ^ 2 / 12 / ε + b✝ * (Wt 1 x - md y 1 i)) * av y 0 j (f x) ^ 2
    --> a : (m + b✝ * (Wt 1 r - md y 1 i) - c ^ 2 * ms y 0 j ^ 2 / 12 / ε) * av y 0 j (f r) ^ 2 ≤ … + av y 0 j fun x => (m + b✝ * (Wt 1 r - md y 1 i) + c * (Wt 0 x - md y 0 j)) * f r x ^ 2
    --> b : (av y 0 j fun z => (m + b✝ * (Wt 1 r - md y 1 i) + c * (Wt 0 z - md y 0 j)) * f r z ^ 2) ≤ av y 0 j fun z => V r z * f r z ^ 2
    --> ⊢ (m - c ^ 2 * ms y 0 j ^ 2 / 12 / ε + b✝ * (Wt 1 r - md y 1 i)) * av y 0 j (f r) ^ 2 ≤ …
    linarith
  --> P2 : (av y 1 i fun r => (m - c ^ 2 * ms y 0 j ^ 2 / 12 / ε + b * (Wt 1 r - md y 1 i)) * av y 0 j (f r) ^ 2) ≤ av y 1 i fun r => (eta y 0 j * av y 0 j fun z => h r z ^ 2) + av y 0 j fun z => V r z * f r z ^ 2
  --> ⊢ (long)
  have J1 := R.le _ _ fun r _ _=>Z.jen (g r)
  --> J1 : (av y 1 i fun r => av y 0 j (g r) ^ 2) ≤ av y 1 i fun r => av y 0 j fun x => g r x ^ 2  ⊢ (long)
  have J2 := R.jen fun r=>av y 0 j (f r)-av y 0 (j-1) (f r)
  --> J2 : (av y 1 i fun r => av y 0 j (f r) - av y 0 (j - 1) (f r)) ^ 2 ≤ av y 1 i fun x => (av y 0 j (f x) - av y 0 (j - 1) (f x)) ^ 2
  --> ⊢ (long)
  simp only [aa]; lav; lav at P2 J2
  --> P2 : … ≤ (eta y 0 j * av y 1 i fun x => av y 0 j fun z => h x z ^ 2) + av y 1 i fun x => av y 0 j fun z => V x z * f x z ^ 2
  --> J2 : ((av y 1 i fun x => av y 0 j (f x)) - av y 1 i fun x => av y 0 (j - 1) (f x)) ^ 2 ≤ …  ⊢ (long)
  have := R.m; have := Z.m; have := G.a; have := G.d j q
  --> this✝² : 0 < ms y 1 i;  this✝¹ : 0 < ms y 0 j;  this✝ : 0 < al y;  this : 0 ≤ dd y 0 j  ⊢ (long)
  linear_combination ms y 0 j*ms y 1 i*(P1+P2+al y*J1)+dd y 0 j*ms y 1 i*J2
lemma angu {y i j} (R:Cell y 1 i) (Z:Cell y 0 j) {f:ℝ → ℝ → ℝ} (cf:Continuous fun p:ℝ×ℝ=>f p.1 p.2) : 0 < md y 1 i ∧ aa y (fun r z=>r*f r z) i j^2/(2*md y 1 i) ≤ aa y (fun r z=>f r z^2) i j := by
  have p : 0 < md y 1 i := by have := R.wb; simp [wt] at this; simp [md,Wt]; /-> this : 0 < xs y 1 (i + 1)  ⊢ 0 < xs y 1 (i + 1) ^ 2 / 2 + xs y 1 i ^ 2 / 2 -/ positivity
  refine ⟨p,?_⟩
  --> ⊢ aa y (fun r z => r * f r z) i j ^ 2 / (2 * md y 1 i) ≤ aa y (fun r z => f r z ^ 2) i j
  obtain ⟨t,ht⟩ : ∃t,aa y (fun r z=>r*f r z) i j=t*(2*md y 1 i) := ⟨_,(div_mul_cancel₀ _ (by positivity)).symm⟩
  have := R.le (fun r=>2*t*av y 0 j (fun z=>r*f r z)) (fun r=>av y 0 j (fun z=>f r z^2)+2*t^2*((Wt 1 r-md y 1 i)^1+md y 1 i)) fun r _ _=>by
    --> r : ℝ;  x✝¹ : xs y 1 i ≤ r;  x✝ : r ≤ xs y 1 (i + 1)
    --> ⊢ (2 * t * av y 0 j fun z => r * f r z) ≤ (av y 0 j fun z => f r z ^ 2) + 2 * t ^ 2 * ((Wt 1 r - md y 1 i) ^ 1 + md y 1 i)
    rw [av_mul]; simp [Wt]; /-> ⊢ 2 * t * (r * av y 0 j (f r)) ≤ (av y 0 j fun z => f r z ^ 2) + 2 * t ^ 2 * (r ^ 2 / 2) -/ linear_combination Z.jen (f r)+sq_nonneg (t*r-av y 0 j (f r))
  --> this : (av y 1 i fun r => 2 * t * av y 0 j fun z => r * f r z) ≤ av y 1 i fun r => (av y 0 j fun z => f r z ^ 2) + 2 * t ^ 2 * ((Wt 1 r - md y 1 i) ^ 1 + md y 1 i)
  lav at this; rw [R.mom,R.const] at this
  --> this : (2 * t * av y 1 i fun x => x * av y 0 j (f x)) ≤ (av y 1 i fun x => av y 0 j fun z => f x z ^ 2) + 2 * t ^ 2 * (((ms y 1 i / 2) ^ (1 + 1) - (-ms y 1 i / 2) ^ (1 + 1)) / (↑1 + 1) / ms y 1 i + md y 1 i)
  rw [div_le_iff₀ (by positivity)]; simp only [aa,av_mul] at ht ⊢; rw [ht] at this ⊢
  --> this : 2 * t * (t * (2 * md y 1 i)) ≤ …
  --> ht : (av y 1 i fun r => r * av y 0 j (f r)) = t * (2 * md y 1 i)
  --> ⊢ (t * (2 * md y 1 i)) ^ 2 ≤ (av y 1 i fun r => av y 0 j fun z => f r z ^ 2) * (2 * md y 1 i)
  linear_combination 2*md y 1 i*this
def Fo (k:Fin 3) (t:ℝ) := if k=0 then 1/√(2*π) else if k=1 then cos t/√π else sin t/√π
@[fun_prop] lemma Fo_c (k) : Continuous (Fo k) := by unfold Fo; /-> ⊢ Continuous fun t => if k = 0 then 1 / √(2 * π) else if k = 1 then cos t / √π else sin t / √π -/ split_ifs <;> fun_prop
def co (k) (f:ℝ → ℝ) := II (-π) π fun t=>Fo k t*f t
lemma pil : -π < π := by linarith [pi_pos]
lemma Fo_o (k l) : II (-π) π (fun t=>Fo k t*Fo l t)=if k=l then 1 else 0 := by
  have h := pi_pos
  --> h : 0 < π
  fin_cases k <;> fin_cases l <;> simp [Fo,II,div_mul_div_comm,←sq,div_pow,mul_pow,h.le,mul_comm (cos _),integral_sin_mul_cos₁] <;> field_simp <;> ring
def rem (f:ℝ → ℝ) (t) := f t-∑k,co k f*Fo k t
@[fun_prop] lemma rem_c {f} (h:Continuous f) : Continuous (rem f) := by unfold rem; /-> ⊢ Continuous fun t => f t - ∑ k, co k f * Fo k t -/ fun_prop
lemma pyth {f} (h:Continuous f) : II (-π) π (fun t=>rem f t^2)=II (-π) π (fun t=>f t^2)-∑k,co k f^2 := by
  have : ∀t,rem f t^2=f t^2-∑k,2*co k f*(Fo k t*f t)+∑k,∑l,co k f*co l f*(Fo k t*Fo l t) := fun t=>by simp only [rem,Fin.sum_univ_three]; /-> t : ℝ  ⊢ (long) -/ ring
  simp only [this]; lin; simp only [Fo_o]; simp [Fin.sum_univ_three,co]; ring
lemma co_sub {f g} (h:Continuous f) (c:Continuous g) (k) : co k (fun t=>f t-g t)=co k f-co k g := by simp only [co,mul_sub]; /-> ⊢ (II (-π) π fun t => Fo k t * f t - Fo k t * g t) = (II (-π) π fun t => Fo k t * f t) - II (-π) π fun t => Fo k t * g t -/ lin
lemma rem_sub {f g} (h:Continuous f) (c:Continuous g) (t) : rem f t-rem g t=rem (fun t=>f t-g t) t := by simp only [rem,co_sub h c,Fin.sum_univ_three]; /-> ⊢ f t - (co 0 f * Fo 0 t + co 1 f * Fo 1 t + co 2 f * Fo 2 t) - (g t - (co 0 g * Fo 0 t + co 1 g * Fo 1 t + co 2 g * Fo 2 t)) = f t - g t - ((co 0 f - co 0 g) * Fo 0 t + (co 1 f - co 1 g) * Fo 1 t + (co 2 f - co 2 g) * Fo 2 t) -/ ring
lemma wirt {f g:ℝ → ℝ} (d:∀x,HasDerivAt f (g x) x) (cf:Continuous f) (cg:Continuous g) (p:f π=f (-π)) :
    4*II (-π) π (fun t=>f t^2)-4*co 0 f^2-3*co 1 f^2-3*co 2 f^2 ≤ II (-π) π fun t=>g t^2 := by
  have h := pi_pos
  --> h : 0 < π
  have P : ∀{f:ℝ → ℝ},Continuous f → HasSum (fun i=>‖fourierCoeffOn pil (fun t=>(f t:ℂ)) i‖^2) ((2*π)⁻¹*II (-π) π fun t=>f t^2) := fun {f} c=>by
    --> d : ∀ (x : ℝ), HasDerivAt f✝ (g x) x;  cf : Continuous f✝;  p : f✝ π = f✝ (-π);  c : Continuous f
    --> ⊢ HasSum (fun i => ‖fourierCoeffOn pil (fun t => ↑(f t)) i‖ ^ 2) ((2 * π)⁻¹ * II (-π) π fun t => f t ^ 2)
    simpa [II,two_mul] using hasSum_sq_fourierCoeffOn (f:=fun t=>(f t:ℂ)) pil ((memLp_two_iff_integrable_sq_norm (Continuous.aestronglyMeasurable (by fun_prop))).2 (Continuous.integrableOn_Ioc (by fun_prop)))
  have D : ∀n:ℤ,(n:ℝ)^2*‖fourierCoeffOn pil (fun t=>(f t:ℂ)) n‖^2 ≤ ‖fourierCoeffOn pil (fun t=>(g t:ℂ)) n‖^2 := fun n=>by
    --> n : ℤ
    --> ⊢ ↑n ^ 2 * ‖fourierCoeffOn pil (fun t => ↑(f t)) n‖ ^ 2 ≤ ‖fourierCoeffOn pil (fun t => ↑(g t)) n‖ ^ 2
    by_cases z:n=0; /-> z : n = 0 -/ simp [z]
    --> z : ¬n = 0
    rw [fourierCoeffOn_of_hasDerivAt pil z (fun x _=>(d x).ofReal_comp) (Continuous.intervalIntegrable (by fun_prop) _ _),p]
    --> ⊢ ↑n ^ 2 * ‖1 / (-2 * ↑π * Complex.I * ↑n) * ((fourier (-n)) ↑(-π) * (↑(f (-π)) - ↑(f (-π))) - (↑π - ↑(-π)) * fourierCoeffOn pil (fun x => ↑(g x)) n)‖ ^ 2 ≤ …
    simp [←two_mul,mul_pow]; apply le_of_eq; /-> ⊢ ↑n ^ 2 * ((↑n ^ 2)⁻¹ * ((π ^ 2)⁻¹ * (2 ^ 2)⁻¹) * (2 ^ 2 * π ^ 2 * ‖…‖ ^ 2)) = … -/ field_simp
  have C : ∀n:ℤ,‖fourierCoeffOn pil (fun t=>(f t:ℂ)) n‖^2=(II (-π) π (fun t=>cos (n*t)*f t)^2+II (-π) π (fun t=>sin (n*t)*f t)^2)/(2*π)^2 := fun n=>by
    --> n : ℤ
    --> ⊢ ‖fourierCoeffOn pil (fun t => ↑(f t)) n‖ ^ 2 = ((II (-π) π fun t => cos (↑n * t) * f t) ^ 2 + (II (-π) π fun t => sin (↑n * t) * f t) ^ 2) / (2 * π) ^ 2
    have e : ∀t:ℝ,fourier (-n) (t:AddCircle (π- -π))•(f t:ℂ)=((cos (n*t)*f t:ℝ):ℂ)-((sin (n*t)*f t:ℝ):ℂ)*Complex.I := fun t=>by
      --> t : ℝ  ⊢ (fourier (-n)) ↑t • ↑(f t) = ↑(cos (↑n * t) * f t) - ↑(sin (↑n * t) * f t) * Complex.I
      rw [fourier_coe_apply,show 2*π*Complex.I*(-n:ℤ)*t/(π- -π:ℝ)=(-(n*t):ℂ)*Complex.I by push_cast; field_simp; ring,Complex.exp_mul_I]; simp; /-> ⊢ (Complex.cos (↑n * ↑t) + -(Complex.sin (↑n * ↑t) * Complex.I)) * ↑(f t) = Complex.cos (↑n * ↑t) * ↑(f t) - Complex.sin (↑n * ↑t) * ↑(f t) * Complex.I -/ ring
    rw [fourierCoeffOn_eq_integral]; simp only [e]
    --> ⊢ ‖(1 / (π - -π)) • ∫ (x : ℝ) in -π..π, ↑(cos (↑n * x) * f x) - ↑(sin (↑n * x) * f x) * Complex.I‖ ^ 2 = …
    rw [intervalIntegral.integral_sub (Continuous.intervalIntegrable (by fun_prop) _ _) (Continuous.intervalIntegrable (by fun_prop) _ _),intervalIntegral.integral_mul_const,intervalIntegral.integral_ofReal,intervalIntegral.integral_ofReal,norm_smul,mul_pow,Complex.sq_norm,Complex.normSq_apply]
    simp [II]; /-> ⊢ ((π + π) ^ 2)⁻¹ * (((∫ (x : ℝ) in -π..π, cos (↑n * x) * f x) * ∫ (x : ℝ) in -π..π, cos (↑n * x) * f x) + (∫ (x : ℝ) in -π..π, sin (↑n * x) * f x) * ∫ (x : ℝ) in -π..π, sin (↑n * x) * f x) = ((∫ (x : ℝ) in -π..π, cos (↑n * x) * f x) ^ 2 + (∫ (x : ℝ) in -π..π, sin (↑n * x) * f x) ^ 2) / (2 * π) ^ 2 -/ ring
  have S := sum_le_hasSum {0,1,-1} (fun n k=>by
    --> n : ℤ;  k : n ∉ {0, 1, -1}
    --> ⊢ 0 ≤ ‖fourierCoeffOn pil (fun t => ↑(g t)) n‖ ^ 2 - 4 * ‖fourierCoeffOn pil (fun t => ↑(f t)) n‖ ^ 2
    have : 4 ≤ n^2 := by simp at k; /-> k : ¬n = 0 ∧ ¬n = 1 ∧ ¬n = -1 -/ rcases (by omega:n ≤ -2∨2 ≤ n) with k|k <;> nlinarith
    have : (4:ℝ) ≤ (n:ℝ)^2 := by exact_mod_cast this
    exact sub_nonneg.2 (le_trans (by gcongr) (D n))) ((P cg).sub ((P cf).mul_left 4))
  --> S : ∑ i ∈ {0, 1, -1}, (‖fourierCoeffOn pil (fun t => ↑(g t)) i‖ ^ 2 - 4 * ‖fourierCoeffOn pil (fun t => ↑(f t)) i‖ ^ 2) ≤ ((2 * π)⁻¹ * II (-π) π fun t => g t ^ 2) - 4 * ((2 * π)⁻¹ * II (-π) π fun t => f t ^ 2)
  have a := D 0; have b := D 1; have c := D (-1)
  --> a : ↑0 ^ 2 * ‖fourierCoeffOn pil (fun t => ↑(f t)) 0‖ ^ 2 ≤ ‖fourierCoeffOn pil (fun t => ↑(g t)) 0‖ ^ 2
  --> b : ↑1 ^ 2 * ‖fourierCoeffOn pil (fun t => ↑(f t)) 1‖ ^ 2 ≤ ‖fourierCoeffOn pil (fun t => ↑(g t)) 1‖ ^ 2
  --> c : ↑(-1) ^ 2 * ‖fourierCoeffOn pil (fun t => ↑(f t)) (-1)‖ ^ 2 ≤ ‖fourierCoeffOn pil (fun t => ↑(g t)) (-1)‖ ^ 2
  rw [sum_insert (by simp),sum_pair (by simp)] at S
  --> S : ‖fourierCoeffOn pil (fun t => ↑(g t)) 0‖ ^ 2 - 4 * ‖fourierCoeffOn pil (fun t => ↑(f t)) 0‖ ^ 2 + (‖fourierCoeffOn pil (fun t => ↑(g t)) 1‖ ^ 2 - 4 * ‖fourierCoeffOn pil (fun t => ↑(f t)) 1‖ ^ 2 + (‖fourierCoeffOn pil (fun t => ↑(g t)) (-1)‖ ^ 2 - 4 * ‖fourierCoeffOn pil (fun t => ↑(f t)) (-1)‖ ^ 2)) ≤ …
  simp only [C] at S a b c
  --> S : … - 4 * (((II (-π) π fun t => cos (↑0 * t) * f t) ^ 2 + (II (-π) π fun t => sin (↑0 * t) * f t) ^ 2) / (2 * π) ^ 2) + (… - 4 * (((II (-π) π fun t => cos (↑1 * t) * f t) ^ 2 + (II (-π) π fun t => sin (↑1 * t) * f t) ^ 2) / (2 * π) ^ 2) + (… - 4 * (((II (-π) π fun t => cos (↑(-1) * t) * f t) ^ 2 + (II (-π) π fun t => sin (↑(-1) * t) * f t) ^ 2) / (2 * π) ^ 2))) ≤ …
  --> a : ↑0 ^ 2 * (((II (-π) π fun t => cos (↑0 * t) * f t) ^ 2 + (II (-π) π fun t => sin (↑0 * t) * f t) ^ 2) / (2 * π) ^ 2) ≤ …
  --> b : ↑1 ^ 2 * (((II (-π) π fun t => cos (↑1 * t) * f t) ^ 2 + (II (-π) π fun t => sin (↑1 * t) * f t) ^ 2) / (2 * π) ^ 2) ≤ …
  --> c : ↑(-1) ^ 2 * (((II (-π) π fun t => cos (↑(-1) * t) * f t) ^ 2 + (II (-π) π fun t => sin (↑(-1) * t) * f t) ^ 2) / (2 * π) ^ 2) ≤ …
  simp [co,Fo,II,div_mul_eq_mul_div,div_pow,mul_pow,h.le] at S b c ⊢
  --> S : … - 4 * ((∫ (x : ℝ) in -π..π, f x) ^ 2 / (2 ^ 2 * π ^ 2)) + (… - 4 * (((∫ (x : ℝ) in -π..π, cos x * f x) ^ 2 + (∫ (x : ℝ) in -π..π, sin x * f x) ^ 2) / (2 ^ 2 * π ^ 2)) + (… - 4 * (((∫ (x : ℝ) in -π..π, cos x * f x) ^ 2 + (∫ (x : ℝ) in -π..π, sin x * f x) ^ 2) / (2 ^ 2 * π ^ 2)))) ≤ (π⁻¹ * 2⁻¹ * ∫ (x : ℝ) in -π..π, g x ^ 2) - 4 * (π⁻¹ * 2⁻¹ * ∫ (x : ℝ) in -π..π, f x ^ 2)
  --> b : ((∫ (x : ℝ) in -π..π, cos x * f x) ^ 2 + (∫ (x : ℝ) in -π..π, sin x * f x) ^ 2) / (2 ^ 2 * π ^ 2) ≤ …
  --> c : ((∫ (x : ℝ) in -π..π, cos x * f x) ^ 2 + (∫ (x : ℝ) in -π..π, sin x * f x) ^ 2) / (2 ^ 2 * π ^ 2) ≤ …
  --> ⊢ 4 * ∫ (x : ℝ) in -π..π, f x ^ 2 ≤ (∫ (x : ℝ) in -π..π, g x ^ 2) + 3 * ((∫ (x : ℝ) in -π..π, sin x * f x) ^ 2 / π) + 3 * ((∫ (x : ℝ) in -π..π, cos x * f x) ^ 2 / π) + 4 * (π⁻¹ * 2⁻¹ * (∫ (x : ℝ) in -π..π, f x) ^ 2)
  linear_combination (norm:=skip) 2*π*(S+a+b+c)
  apply le_of_eq; push_cast; field_simp; ring
def Qa (y:ℕ) (a:ℕ → ℕ → ℝ) := ∑j∈range (nn 0),∑i∈range (nn 1),ms y 0 j*ms y 1 i*al y/(2*md y 1 i)*a i j^2
lemma sectors {y} (G:Grid y) {a b:ℕ → ℕ → ℝ → ℝ} (d:∀i j x,HasDerivAt (a i j) (b i j x) x) (ca:∀i j,Continuous (a i j)) (cb:∀i j,Continuous (b i j)) (p:∀i j,a i j π=a i j (-π)) (H:∀a,0 ≤ Q2 y a+4*Qa y a) :
    Q2 y (fun i j=>co 0 (a i j))+Q2 y (fun i j=>co 1 (a i j))+Q2 y (fun i j=>co 2 (a i j))+Qa y (fun i j=>co 1 (a i j))+Qa y (fun i j=>co 2 (a i j)) ≤ II (-π) π fun t=>Q2 y (a · · t)+Qa y (b · · t) := by
  rw [←sub_nonneg]; refine (II_nn pil.le fun t _ _=>H fun i j=>rem (a i j) t).trans ?_
  --> ⊢ (II (-π) π fun t => (Q2 y fun i j => rem (a i j) t) + 4 * Qa y fun i j => rem (a i j) t) ≤ (II (-π) π …) - (((((Q2 y fun i j => co 0 (a i j)) + Q2 y fun i j => co 1 (a i j)) + Q2 y fun i j => co 2 (a i j)) + Qa y fun i j => co 1 (a i j)) + Qa y fun i j => co 2 (a i j))
  simp only [Q2,Qa,rem_sub (ca _ _) (ca _ _)]; lin
  simp (disch:=fun_prop) only [pyth,co_sub,Fin.sum_univ_three,mul_sum,←sum_add_distrib,←sum_sub_distrib]
  refine sum_le_sum fun j q=>sum_le_sum fun i r=>?_
  --> j : ℕ;  q : j ∈ range (nn 0);  i : ℕ;  r : i ∈ range (nn 1)  ⊢ (long)
  have R := G.r i (mem_range.1 r); have Z := G.z j (mem_range.1 q)
  --> R : Cell y 1 i;  Z : Cell y 0 j  ⊢ (long)
  have := R.m; have := Z.m; have := G.a; have := (angu R Z (f:=fun _ _=>0) (by fun_prop)).1
  --> this✝² : 0 < ms y 1 i;  this✝¹ : 0 < ms y 0 j;  this✝ : 0 < al y;  this : 0 < md y 1 i  ⊢ (long)
  linear_combination ms y 0 j*ms y 1 i*al y/(2*md y 1 i)*wirt (d i j) (ca i j) (cb i j) (p i j)
lemma qdiag (n) (x d:ℕ → ℝ) : ∑i∈range n,∑l∈range n,x i*(if i=l then d i else 0)*x l=∑i∈range n,d i*x i^2 :=
  sum_congr rfl fun i p=>by simp [mem_range.1 p]; ring
lemma qrank (n r) (x:ℕ → ℝ) (U V:ℕ → ℕ → ℝ) : ∑i∈range n,∑l∈range n,x i*(∑k∈range r,U k i*V k l)*x l=∑k∈range r,(∑i∈range n,U k i*x i)*∑i∈range n,V k i*x i := by
  simp only [sum_mul_sum]; simp only [mul_sum,sum_mul]; rw [sum_comm_cycle]; congr! 3; /-> a✝² : x✝² ∈ range r;  a✝¹ : x✝¹ ∈ range n;  a✝ : x✝ ∈ range n  ⊢ x x✝¹ * (U x✝² x✝¹ * V x✝² x✝) * x x✝ = U x✝² x✝¹ * x x✝¹ * (V x✝² x✝ * x x✝) -/ ring
def LX (y m k) (a:ℕ → ℕ → ℝ) := ∑j∈range (nn 0),∑i∈range (nn 1),X y m k i j*a i j
lemma ricc {y m} (G:Grid y) (B:psd (nn 1) fun i l=>(if i=l then ms y 1 i else 0)-∑k∈range (rr m),W y m k i*W y m k l)
    (E:psd (rr m+pp m) fun k l=>Sm y m (nn 0) k l+((if k=l then (if k < rr m then 0 else 1) else 0:ℕ):ℝ))
    (P:∀j < nn 0,psd (nn 1+(rr m+pp m)) fun i l=>base y m j i l+∑k∈range (rr m+pp m),Ut y m j k i*Vt y m j k l) (a) :
    0 ≤ Q2 y a+(m:ℝ)^2*Qa y a+∑k∈range (pp m),LX y m k a^2 := by
  let w (j k:ℕ) := if k < rr m then (if j=0 then 0 else ∑i∈range (nn 1),W y m k i*a i (j-1)) else ∑l∈range j,∑i∈range (nn 1),X y m (k-rr m) i l*a i l
  let S (j) := ∑k∈range (rr m+pp m),∑l∈range (rr m+pp m),w j k*Sm y m j k l*w j l
  have e : 0 ≤ S (nn 0)+∑k∈range (pp m),LX y m k a^2 := by
    have := E (w (nn 0)); push_cast at this; simp only [mul_add,add_mul,sum_add_distrib,qdiag] at this
    refine this.trans_eq ?_; congr 1
    --> ⊢ ∑ i ∈ range (rr m + pp m), (if i < rr m then 0 else 1) * w (nn 0) i ^ 2 = ∑ k ∈ range (pp m), LX y m k a ^ 2
    rw [sum_range_add,sum_eq_zero fun k p=>by simp [mem_range.1 p]]; /-> ⊢ 0 + ∑ x ∈ range (pp m), (if rr m + x < rr m then 0 else 1) * w (nn 0) (rr m + x) ^ 2 = ∑ k ∈ range (pp m), LX y m k a ^ 2 -/ simp [w,LX]
  suffices ∑j∈range (nn 0),(S (j+1)-S j) ≤ Q2 y a+(m:ℝ)^2*Qa y a by
    --> this : ∑ j ∈ range (nn 0), (S (j + 1) - S j) ≤ Q2 y a + ↑m ^ 2 * Qa y a
    rw [sum_range_sub,show S 0=0 by simp [S,w]] at this; /-> this : S (nn 0) - 0 ≤ Q2 y a + ↑m ^ 2 * Qa y a -/ linarith
  rw [Q2,Qa,mul_sum,←sum_add_distrib]; refine sum_le_sum fun j p=>?_
  --> j : ℕ;  p : j ∈ range (nn 0)
  --> ⊢ S (j + 1) - S j ≤ ∑ i ∈ range (nn 1), (ms y 0 j * ms y 1 i * vv y i j * a i j ^ 2 + ms y 0 j * dd y 1 i * (a i j - a (i - 1) j) ^ 2 + dd y 0 j * ms y 1 i * (a i j - a i (j - 1)) ^ 2) + ↑m ^ 2 * ∑ i ∈ range (nn 1), ms y 0 j * ms y 1 i * al y / (2 * md y 1 i) * a i j ^ 2
  rw [mem_range] at p
  --> p : j < nn 0
  let x (i) := if i < nn 1 then a i j else w j (i-nn 1)
  have x1 : ∀i,x (nn 1+i)=w j i := by simp [x]
  have U : ∀k∈range (rr m+pp m),∑i∈range (nn 1+(rr m+pp m)),Ut y m j k i*x i=w (j+1) k := fun k q=>by
    --> k : ℕ;  q : k ∈ range (rr m + pp m)
    --> ⊢ ∑ i ∈ range (nn 1 + (rr m + pp m)), Ut y m j k i * x i = w (j + 1) k
    rw [mem_range] at q; rw [sum_range_add]; simp only [x1,Ut,q,if_true]
    --> q : k < rr m + pp m
    --> ⊢ ∑ x_1 ∈ range (nn 1), Um y m j k x_1 * x x_1 + ∑ x ∈ range (rr m + pp m), Um y m j k (nn 1 + x) * w j x = w (j + 1) k
    by_cases h:k < rr m
    --> h : k < rr m
    · simp [w,h,Um,h.not_ge]; /-> ⊢ (∑ x_1 ∈ range (nn 1), if x_1 < nn 1 then W y m k x_1 * x x_1 else 0) = ∑ x ∈ range (nn 1), W y m k x * a x j -/ exact sum_congr rfl fun i r=>by simp [x,mem_range.1 r]
    --> h : ¬k < rr m
    · simp only [w,h,if_false,sum_range_succ_comm]; congr 1
      --> ⊢ ∑ x_1 ∈ range (nn 1), Um y m j k x_1 * x x_1 = ∑ i ∈ range (nn 1), X y m (k - rr m) i j * a i j
      · exact sum_congr rfl fun i r=>by simp [x,mem_range.1 r,Um,h]
      --> ⊢ (∑ x ∈ range (rr m + pp m), Um y m j k (nn 1 + x) * if x < rr m then if j = 0 then 0 else ∑ i ∈ range (nn 1), W y m x i * a i (j - 1) else ∑ l ∈ range j, ∑ i ∈ range (nn 1), X y m (x - rr m) i l * a i l) = ∑ l ∈ range j, ∑ i ∈ range (nn 1), X y m (k - rr m) i l * a i l
      · simp [-mul_ite,Um,not_lt.1 h,q,h]
  have V : ∀k∈range (rr m+pp m),∑i∈range (nn 1+(rr m+pp m)),Vt y m j k i*x i=dz y m j k*(w (j+1) k-2*w j k)-∑l∈range (rr m+pp m),Sm y m (j+1) k l*w (j+1) l := fun k q=>by
    --> k : ℕ;  q : k ∈ range (rr m + pp m)
    --> ⊢ ∑ i ∈ range (nn 1 + (rr m + pp m)), Vt y m j k i * x i = dz y m j k * (w (j + 1) k - 2 * w j k) - ∑ l ∈ range (rr m + pp m), Sm y m (j + 1) k l * w (j + 1) l
    simp only [Vt,mem_range.1 q,if_true,sub_mul,mul_assoc,sum_sub_distrib,←mul_sum,U k q,sum_mul]; congr 1
    --> ⊢ dz y m j k * (w (j + 1) k - ∑ x_1 ∈ range (nn 1 + (rr m + pp m)), ↑(if x_1 = nn 1 + k then 2 else 0) * x x_1) = …
    · simp [mem_range.1 q,x1]
    --> ⊢ ∑ x_1 ∈ range (nn 1 + (rr m + pp m)), ∑ x_2 ∈ range (rr m + pp m), Sm y m (j + 1) k x_2 * (Ut y m j x_2 x_1 * x x_1) = …
    · rw [sum_comm]; /-> ⊢ ∑ y_1 ∈ range (rr m + pp m), ∑ x_1 ∈ range (nn 1 + (rr m + pp m)), Sm y m (j + 1) k y_1 * (Ut y m j y_1 x_1 * x x_1) = … -/ exact sum_congr rfl fun l r=>by rw [←mul_sum,U l r]
  have b : ∑i∈range (nn 1+(rr m+pp m)),∑l∈range (nn 1+(rr m+pp m)),x i*base y m j i l*x l=∑i∈range (nn 1),((ww y m i j+ms y 0 j*(dd y 1 i+dd y 1 (i+1)))*a i j^2-2*ms y 0 j*dd y 1 i*a i j*a (i-1) j)+(S j+∑k∈range (rr m+pp m),dz y m j k*w j k^2) := by
    simp only [sum_range_add _ (nn 1),x1]; congr 1
    --> ⊢ ∑ x_1 ∈ range (nn 1), (∑ l ∈ range (nn 1), x x_1 * base y m j x_1 l * x l + ∑ x_2 ∈ range (rr m + pp m), x x_1 * base y m j x_1 (nn 1 + x_2) * w j x_2) = …
    · refine sum_congr rfl fun i r=>?_
      --> i : ℕ;  r : i ∈ range (nn 1)
      --> ⊢ ∑ l ∈ range (nn 1), x i * base y m j i l * x l + ∑ x_1 ∈ range (rr m + pp m), x i * base y m j i (nn 1 + x_1) * w j x_1 = … - …
      rw [mem_range] at r; have : i-1 < nn 1 := by omega
      --> r : i < nn 1
      simp [base,r,-mul_ite,-ite_mul]
      --> ⊢ ∑ x_1 ∈ range (nn 1), (x i * if x_1 < nn 1 then (if i = x_1 then ww y m i j + … else 0) - if i - 1 = x_1 then 2 * ms y 0 j * dd y 1 i else 0 else 0) * x x_1 = (ww y m i j + ms y 0 j * (dd y 1 i + dd y 1 (i + 1))) * a i j ^ 2 - …
      rw [sum_congr rfl fun l s=>by rw [if_pos (mem_range.1 s)]]
      --> ⊢ ∑ l ∈ range (nn 1), x i * ((if i = l then … else 0) - if i - 1 = l then 2 * ms y 0 j * dd y 1 i else 0) * x l = …
      simp [mul_sub,sub_mul,r,this]; simp [x,r,this]; /-> ⊢ a i j * … * a i j - a i j * (2 * ms y 0 j * dd y 1 i) * a (i - 1) j = (ww y m i j + ms y 0 j * (dd y 1 i + dd y 1 (i + 1))) * a i j ^ 2 - … -/ ring
    --> ⊢ ∑ x_1 ∈ range (rr m + pp m), (∑ x_2 ∈ range (nn 1), w j x_1 * base y m j (nn 1 + x_1) x_2 * x x_2 + ∑ x ∈ range (rr m + pp m), w j x_1 * base y m j (nn 1 + x_1) (nn 1 + x) * w j x) = S j + …
    · rw [←qdiag,←sum_add_distrib]; refine sum_congr rfl fun k _=>?_
      --> k : ℕ;  x✝ : k ∈ range (rr m + pp m)
      --> ⊢ ∑ x_1 ∈ range (nn 1), w j k * base y m j (nn 1 + k) x_1 * x x_1 + ∑ x ∈ range (rr m + pp m), w j k * base y m j (nn 1 + k) (nn 1 + x) * w j x = ∑ l ∈ range (rr m + pp m), w j k * Sm y m j k l * w j l + ∑ l ∈ range (rr m + pp m), (w j k * if k = l then dz y m j k else 0) * w j l
      rw [sum_eq_zero fun l s=>by simp [base,mem_range.1 s],zero_add,←sum_add_distrib]
      --> ⊢ … = ∑ x ∈ range (rr m + pp m), (w j k * Sm y m j k x * w j x + (w j k * if k = x then dz y m j k else 0) * w j x)
      congr! 1; /-> a✝ : x✝ ∈ range (rr m + pp m)  ⊢ w j k * base y m j (nn 1 + k) (nn 1 + x✝) * w j x✝ = w j k * Sm y m j k x✝ * w j x✝ + (w j k * if k = x✝ then dz y m j k else 0) * w j x✝ -/ simp [base,mul_add,add_mul]
  have H := P j p x; simp only [mul_add,add_mul,sum_add_distrib,qrank] at H
  rw [b,sum_congr rfl fun k q=>congrArg₂ (·*·) (U k q) (V k q)] at H
  --> H : 0 ≤ ∑ i ∈ range (nn 1), ((ww y m i j + ms y 0 j * (dd y 1 i + dd y 1 (i + 1))) * a i j ^ 2 - 2 * ms y 0 j * dd y 1 i * a i j * a (i - 1) j) + (S j + ∑ k ∈ range (rr m + pp m), dz y m j k * w j k ^ 2) + ∑ k ∈ range (rr m + pp m), w (j + 1) k * (dz y m j k * (w (j + 1) k - 2 * w j k) - ∑ l ∈ range (rr m + pp m), Sm y m (j + 1) k l * w (j + 1) l)
  have z : ∑k∈range (rr m+pp m),dz y m j k*w j k^2+∑k∈range (rr m+pp m),w (j+1) k*(dz y m j k*(w (j+1) k-2*w j k)-∑l∈range (rr m+pp m),Sm y m (j+1) k l*w (j+1) l)=∑k∈range (rr m+pp m),dz y m j k*(w (j+1) k-w j k)^2-S (j+1) := by
    simp only [S,mul_assoc,←mul_sum,←sum_add_distrib,←sum_sub_distrib]; congr! 1; /-> a✝ : x✝ ∈ range (rr m + pp m)  ⊢ dz y m j x✝ * w j x✝ ^ 2 + w (j + 1) x✝ * (dz y m j x✝ * (w (j + 1) x✝ - 2 * w j x✝) - ∑ l ∈ range (rr m + pp m), Sm y m (j + 1) x✝ l * w (j + 1) l) = dz y m j x✝ * (w (j + 1) x✝ - w j x✝) ^ 2 - w (j + 1) x✝ * ∑ i ∈ range (rr m + pp m), Sm y m (j + 1) x✝ i * w (j + 1) i -/ ring
  have c : ∑k∈range (rr m+pp m),dz y m j k*(w (j+1) k-w j k)^2 ≤ dd y 0 j*∑i∈range (nn 1),ms y 1 i*(a i j-a i (j-1))^2 := by
    by_cases h:j=0; /-> h : j = 0 -/ simp [dz,dd,h]
    --> h : ¬j = 0
    have : ∀v:ℕ → ℝ,∑k∈range (rr m),(∑i∈range (nn 1),W y m k i*v i)^2 ≤ ∑i∈range (nn 1),ms y 1 i*v i^2 := fun v=>by
      --> v : ℕ → ℝ
      --> ⊢ ∑ k ∈ range (rr m), (∑ i ∈ range (nn 1), W y m k i * v i) ^ 2 ≤ ∑ i ∈ range (nn 1), ms y 1 i * v i ^ 2
      simpa only [mul_sub,sub_mul,sum_sub_distrib,qrank,qdiag,sub_nonneg,sq] using B v
    refine le_trans (le_of_eq ?_) (mul_le_mul_of_nonneg_left (this _) (G.d j p))
    --> ⊢ … = dd y 0 j * ∑ k ∈ range (rr m), (∑ i ∈ range (nn 1), W y m k i * (a i j - a i (j - 1))) ^ 2
    rw [sum_range_add,sum_eq_zero (s:=range (pp m)) (by simp [dz]),add_zero,mul_sum]
    --> ⊢ ∑ x ∈ range (rr m), dz y m j x * (w (j + 1) x - w j x) ^ 2 = ∑ i ∈ range (rr m), dd y 0 j * (∑ i_1 ∈ range (nn 1), W y m i i_1 * (a i_1 j - a i_1 (j - 1))) ^ 2
    exact sum_congr rfl fun k q=>by simp [dz,w,mem_range.1 q,h,mul_sub]
  have t : ∑i∈range (nn 1),(dd y 1 (i+1)*a i j^2-dd y 1 i*a (i-1) j^2)=0 := (sum_range_sub (fun i=>dd y 1 i*a (i-1) j^2) _).trans (by simp [dd])
  trans ∑i∈range (nn 1),((ww y m i j+ms y 0 j*(dd y 1 i+dd y 1 (i+1)))*a i j^2-2*ms y 0 j*dd y 1 i*a i j*a (i-1) j)+dd y 0 j*∑i∈range (nn 1),ms y 1 i*(a i j-a i (j-1))^2-ms y 0 j*0
  --> ⊢ S (j + 1) - S j ≤ ∑ i ∈ range (nn 1), ((ww y m i j + ms y 0 j * (dd y 1 i + dd y 1 (i + 1))) * a i j ^ 2 - 2 * ms y 0 j * dd y 1 i * a i j * a (i - 1) j) + dd y 0 j * ∑ i ∈ range (nn 1), ms y 1 i * (a i j - a i (j - 1)) ^ 2 - ms y 0 j * 0
  · linarith
  --> ⊢ ∑ i ∈ range (nn 1), ((ww y m i j + ms y 0 j * (dd y 1 i + dd y 1 (i + 1))) * a i j ^ 2 - 2 * ms y 0 j * dd y 1 i * a i j * a (i - 1) j) + dd y 0 j * ∑ i ∈ range (nn 1), ms y 1 i * (a i j - a i (j - 1)) ^ 2 - ms y 0 j * 0 ≤ …
  rw [←t]; simp only [mul_sum,←sum_add_distrib,←sum_sub_distrib,ww]; exact sum_le_sum fun _ _=>le_of_eq (by ring)
def v3 (a b c:ℝ) : Space := a•ee 0+b•ee 1+c•ee 2
def cy (t r z:ℝ) := v3 (r*cos t) (r*sin t) z
@[fun_prop] lemma v3_c {X:Type} [TopologicalSpace X] {f g h:X → ℝ} (a:Continuous f) (b:Continuous g) (c:Continuous h) : Continuous fun x=>v3 (f x) (g x) (h x) := by unfold v3; fun_prop
@[fun_prop] lemma cy_c {X:Type} [TopologicalSpace X] {f g h:X → ℝ} (a:Continuous f) (b:Continuous g) (c:Continuous h) : Continuous fun x=>cy (f x) (g x) (h x) := by unfold cy; /-> ⊢ Continuous fun x => v3 (g x * cos (f x)) (g x * sin (f x)) (h x) -/ fun_prop
lemma v3_i {F:Space → ℝ} (h:Integrable F) : Integrable (fun p:ℝ×(ℝ×ℝ)=>F (v3 p.2.1 p.2.2 p.1)) (volume.prod volume) ∧ ∫ p:ℝ×(ℝ×ℝ),F (v3 p.2.1 p.2.2 p.1) ∂(volume.prod volume)=∫ x,F x := by
  let e : Space ≃ᵐ ℝ×(ℝ×ℝ) := ((MeasurableEquiv.toLp 2 (Fin 3 → ℝ)).symm.trans (MeasurableEquiv.piFinSuccAbove (fun _=>ℝ) 2)).trans ((MeasurableEquiv.refl ℝ).prodCongr MeasurableEquiv.finTwoArrow)
  have m : MeasurePreserving e volume (volume.prod volume) := (((MeasurePreserving.id volume).prod (volume_preserving_finTwoArrow ℝ)).comp (volume_preserving_piFinSuccAbove (fun _=>ℝ) 2)).comp (PiLp.volume_preserving_ofLp (Fin 3))
  have k : ∀x,v3 (e x).2.1 (e x).2.2 (e x).1=x := fun x=>by
    --> x : Space  ⊢ v3 (e x).2.1 (e x).2.2 (e x).1 = x
    change v3 (x 0) (x 1) (x 2)=x; ext i; /-> i : Fin 3  ⊢ (v3 (x.ofLp 0) (x.ofLp 1) (x.ofLp 2)).ofLp i = x.ofLp i -/ fin_cases i <;> simp [v3,ee]
  rw [←m.integrable_comp_emb e.measurableEmbedding,←m.integral_comp']; /-> ⊢ Integrable ((fun p => F (v3 p.2.1 p.2.2 p.1)) ∘ ⇑e) volume ∧ ∫ (x : Space), F (v3 (e x).2.1 (e x).2.2 (e x).1) = ∫ (x : Space), F x -/ simp [comp_def,k,h]
lemma cyl {F} (h:CC F) {R a b:ℝ} (r:0 ≤ R) (l:a ≤ b) (o:∀u v z,R^2 ≤ u^2+v^2∨z ≤ a∨b ≤ z → 0 ≤ F (v3 u v z)) : II (-π) π (fun t=>II 0 R fun r=>r*II a b fun z=>F (cy t r z)) ≤ ∫ x,F x := by
  have c := h.1
  --> c : Continuous F
  obtain ⟨I,e⟩ := v3_i h.hi.1
  --> I : Integrable (fun p => F (v3 p.2.1 p.2.2 p.1)) (volume.prod volume)
  --> e : ∫ (p : ℝ × ℝ × ℝ), F (v3 p.2.1 p.2.2 p.1) ∂volume.prod volume = ∫ (x : Space), F x
  let S := {p:ℝ×ℝ|p.1^2+p.2^2 ≤ R^2}
  have m : MeasurableSet S := measurableSet_le (by fun_prop) (by fun_prop)
  rw [←e,←integral_add_compl ((measurableSet_Ioc (a:=a) (b:=b)).prod m) I]
  --> ⊢ … ≤ ∫ (x : ℝ × ℝ × ℝ) in Set.Ioc a b ×ˢ S, F (v3 x.2.1 x.2.2 x.1) ∂volume.prod volume + ∫ (x : ℝ × ℝ × ℝ) in (Set.Ioc a b ×ˢ S)ᶜ, F (v3 x.2.1 x.2.2 x.1) ∂volume.prod volume
  refine le_add_of_le_of_nonneg (le_of_eq ?_) (setIntegral_nonneg (measurableSet_Ioc.prod m).compl fun p q=>o _ _ _ (by by_contra! n; /-> p : ℝ × ℝ × ℝ;  q : p ∈ (Set.Ioc a b ×ˢ S)ᶜ;  n : p.2.1 ^ 2 + p.2.2 ^ 2 < R ^ 2 ∧ a < p.1 ∧ p.1 < b  ⊢ False -/ exact q ⟨⟨n.2.1,n.2.2.le⟩,n.1.le⟩))
  --> ⊢ (II (-π) π fun t => II 0 R fun r => r * II a b fun z => F (cy t r z)) = ∫ (x : ℝ × ℝ × ℝ) in Set.Ioc a b ×ˢ S, F (v3 x.2.1 x.2.2 x.1) ∂volume.prod volume
  have sw : ∀(f:ℝ×(ℝ×ℝ) → ℝ) (s t),Integrable f (volume.prod volume) → ∫ p in s×ˢt,f p ∂(volume.prod volume)=∫ y in t,∫ x in s,f (x,y) := fun f s t i=>by
    --> f : ℝ × ℝ × ℝ → ℝ;  s : Set ℝ;  t : Set (ℝ × ℝ);  i : Integrable f (volume.prod volume)
    --> ⊢ ∫ (p : ℝ × ℝ × ℝ) in s ×ˢ t, f p ∂volume.prod volume = ∫ (y : ℝ × ℝ) in t, ∫ (x : ℝ) in s, f (x, y)
    rw [←Measure.prod_restrict,integral_prod_symm]; rw [Measure.prod_restrict]; /-> ⊢ Integrable f ((volume.prod volume).restrict (s ×ˢ t)) -/ exact i.integrableOn
  rw [sw _ _ _ I,←integral_indicator m,←integral_comp_polarCoord_symm]
  --> ⊢ … = ∫ (p : ℝ × ℝ) in polarCoord.target, p.1 • S.indicator (fun y => ∫ (x : ℝ) in Set.Ioc a b, F (v3 (x, y).2.1 (x, y).2.2 (x, y).1)) (↑polarCoord.symm p)
  have n : ∀p:ℝ×ℝ,0 < p.1 → (polarCoord.symm p∈S↔p.1 ≤ R) := fun p q=>by simp [S,mul_pow,←mul_add,sq_le_sq₀ q.le r]
  rw [setIntegral_eq_of_subset_of_forall_diff_eq_zero (s:=Set.Ioc 0 R×ˢSet.Ioo (-π) π) polarCoord.open_target.measurableSet (fun p q=>⟨q.1.1,q.2⟩) (fun p q=>by rw [Set.indicator_of_notMem (fun k=>q.2 ⟨⟨q.1.1,(n p q.1.1).1 k⟩,q.1.2⟩),smul_zero]),
    setIntegral_congr_fun (g:=fun p=>p.1*II a b fun z=>F (cy p.2 p.1 z)) (measurableSet_Ioc.prod measurableSet_Ioo) (fun p q=>by simp only []; rw [Set.indicator_of_mem ((n p q.1.1).2 q.1.2),II,intervalIntegral.integral_of_le l]; /-> p : ℝ × ℝ;  q : p ∈ Set.Ioc 0 R ×ˢ Set.Ioo (-π) π  ⊢ p.1 • ∫ (x : ℝ) in Set.Ioc a b, F (v3 (↑polarCoord.symm p).1 (↑polarCoord.symm p).2 x) = p.1 * ∫ (x : ℝ) in Set.Ioc a b, F (cy p.2 p.1 x) ∂volume -/ rfl),
    Measure.volume_eq_prod,←Measure.prod_restrict,integral_prod_symm]
  --> ⊢ … = ∫ (y : ℝ) in Set.Ioo (-π) π, ∫ (x : ℝ) in Set.Ioc 0 R, (x, y).1 * II a b fun z => F (cy (x, y).2 (x, y).1 z)
  · rw [II,intervalIntegral.integral_of_le pil.le,integral_Ioc_eq_integral_Ioo]; /-> ⊢ ∫ (t : ℝ) in Set.Ioo (-π) π, … ∂volume = … -/ simp only [II,intervalIntegral.integral_of_le r]
  --> ⊢ Integrable (fun x => x.1 * II a b fun z => F (cy x.2 x.1 z)) ((volume.restrict (Set.Ioc 0 R)).prod (volume.restrict (Set.Ioo (-π) π)))
  rw [Measure.prod_restrict]
  --> ⊢ Integrable … ((volume.prod volume).restrict (Set.Ioc 0 R ×ˢ Set.Ioo (-π) π))
  exact (ContinuousOn.integrableOn_compact (isCompact_Icc.prod isCompact_Icc) (Continuous.continuousOn (by fun_prop))).mono_set (Set.prod_mono Set.Ioc_subset_Icc_self Set.Ioo_subset_Icc_self)
def Box (y) := xs y 1 0=0 ∧ 500 ≤ xs y 1 (nn 1) ∧ xs y 0 0 ≤ -504 ∧ 504 ≤ xs y 0 (nn 0)
def Far (u v z:ℝ) := 500^2 ≤ u^2+v^2∨z ≤ -504∨504 ≤ z
lemma tot_le {y F} (G:Grid y) (B:Box y) (h:CC F) (o:∀u v z,Far u v z → 0 ≤ F (v3 u v z)) : II (-π) π (fun t=>tot y fun r z=>F (cy t r z)) ≤ ∫ x,F x := by
  obtain ⟨a,b,c,d⟩ := B; have cF := h.1
  --> a : xs y 1 0 = 0;  b : 500 ≤ xs y 1 (nn 1);  c : xs y 0 0 ≤ -504;  d : 504 ≤ xs y 0 (nn 0)
  --> cF : Continuous F
  refine le_trans (le_of_eq ?_) (cyl h (R:=xs y 1 (nn 1)) (a:=xs y 0 0) (b:=xs y 0 (nn 0)) (by linarith) (by linarith) fun u v z k=>o _ _ _ (k.imp (fun _=>by nlinarith) (Or.imp (·.trans c) d.trans)))
  --> ⊢ … = II (-π) π fun t => II 0 (xs y 1 (nn 1)) fun r => r * II (xs y 0 0) (xs y 0 (nn 0)) fun z => F (cy t r z)
  have S : ∀q,(∀i < nn q,Cell y q i) → ∀f:ℝ → ℝ,Continuous f → II (xs y q 0) (xs y q (nn q)) (fun x=>wt q x*f x)=∑i∈range (nn q),ms y q i*av y q i f := fun q c f k=>by
    --> q : ℕ;  c : ∀ i < nn q, Cell y q i;  f : ℝ → ℝ;  k : Continuous f
    --> ⊢ (II (xs y q 0) (xs y q (nn q)) fun x => wt q x * f x) = ∑ i ∈ range (nn q), ms y q i * av y q i f
    rw [II,←intervalIntegral.sum_integral_adjacent_intervals fun _ _=>Continuous.intervalIntegrable (by fun_prop) _ _]
    --> ⊢ ∑ k ∈ range (nn q), ∫ (x : ℝ) in xs y q k..xs y q (k + 1), wt q x * f x = …
    exact sum_congr rfl fun i p=>(c i (mem_range.1 p)).eq f
  have S0 := S 0 G.z; have S1 := S 1 G.r; simp [wt,a] at S0 S1
  --> S0 : ∀ (f : ℝ → ℝ), Continuous f → (II (xs y 0 0) (xs y 0 (nn 0)) fun x => f x) = ∑ i ∈ range (nn 0), ms y 0 i * av y 0 i f
  --> S1 : ∀ (f : ℝ → ℝ), Continuous f → (II 0 (xs y 1 (nn 1)) fun x => x * f x) = ∑ i ∈ range (nn 1), ms y 1 i * av y 1 i f
  congr 1; ext t; simp (disch:=fun_prop) only [S0,S1]; lav
  --> t : ℝ
  --> ⊢ (tot y fun r z => F (cy t r z)) = ∑ x ∈ range (nn 1), ms y 1 x * ∑ x_1 ∈ range (nn 0), ms y 0 x_1 * av y 1 x fun x => av y 0 x_1 fun x_2 => F (cy t x x_2)
  rw [tot,sum_comm]; simp only [mul_sum,aa]; congr! 2; /-> a✝¹ : x✝¹ ∈ range (nn 1);  a✝ : x✝ ∈ range (nn 0)  ⊢ (ms y 0 x✝ * ms y 1 x✝¹ * av y 1 x✝¹ fun r => av y 0 x✝ fun z => F (cy t r z)) = ms y 1 x✝¹ * (ms y 0 x✝ * av y 1 x✝¹ fun x => av y 0 x✝ fun x_1 => F (cy t x x_1)) -/ ring
def cf (y) (k) (f:Space → ℝ) (i j) := co k fun t=>aa y (fun r z=>f (cy t r z)) i j
lemma cf_lin (y m k e) (f g t) (a:CC f) (b:CC g) : LX y m k (cf y e fun x=>f x+t*g x)=LX y m k (cf y e f)+t*LX y m k (cf y e g) := by
  have := a.1; have := b.1
  --> this✝ : Continuous f;  this : Continuous g
  simp only [LX,cf,co,aa]; lav; simp only [mul_add,mul_left_comm (Fo _ _) t]; lin
  simp only [mul_add,sum_add_distrib,mul_left_comm _ t,mul_sum]
lemma cf_bd {y} (G:Grid y) (B:Box y) (m k e f) (h:CC f) : 2*LX y m k (cf y e f) ≤ cost y m k+∫ x,f x^2 := by
  have c := h.1
  --> c : Continuous f
  grw [←tot_le G B h.sq fun _ _ _ _=>sq_nonneg _]
  --> ⊢ 2 * LX y m k (cf y e f) ≤ cost y m k + II (-π) π fun t => tot y fun r z => f (cy t r z) ^ 2
  simp only [tot,aa]; lin; simp only [LX,cost,mul_sum,←sum_add_distrib]
  --> ⊢ ∑ x ∈ range (nn 0), ∑ i ∈ range (nn 1), 2 * (X y m k i x * cf y e f i x) ≤ ∑ x ∈ range (nn 0), ∑ x_1 ∈ range (nn 1), (X y m k x_1 x ^ 2 / (ms y 0 x * ms y 1 x_1) + ms y 0 x * ms y 1 x_1 * II (-π) π fun x_2 => av y 1 x_1 fun r => av y 0 x fun z => f (cy x_2 r z) ^ 2)
  refine sum_le_sum fun j q=>sum_le_sum fun i r=>?_
  --> j : ℕ;  q : j ∈ range (nn 0);  i : ℕ;  r : i ∈ range (nn 1)
  --> ⊢ 2 * (X y m k i j * cf y e f i j) ≤ X y m k i j ^ 2 / (ms y 0 j * ms y 1 i) + ms y 0 j * ms y 1 i * II (-π) π fun x => av y 1 i fun r => av y 0 j fun z => f (cy x r z) ^ 2
  have R := G.r i (mem_range.1 r); have Z := G.z j (mem_range.1 q)
  --> R : Cell y 1 i;  Z : Cell y 0 j
  have := R.m; have := Z.m
  --> this✝ : 0 < ms y 1 i;  this : 0 < ms y 0 j
  refine (amgm (w:=ms y 0 j*ms y 1 i) (g:=X y m k i j^2/(ms y 0 j*ms y 1 i)) (by positivity) (by positivity) (le_of_eq (by field_simp))).trans ?_
  --> ⊢ ms y 0 j * ms y 1 i * cf y e f i j ^ 2 + … ≤ X y m k i j ^ 2 / (ms y 0 j * ms y 1 i) + …
  rw [add_comm]; gcongr
  --> ⊢ cf y e f i j ^ 2 ≤ II (-π) π fun x => av y 1 i fun r => av y 0 j fun z => f (cy x r z) ^ 2
  have p := pyth (f:=fun t=>aa y (fun r z=>f (cy t r z)) i j) (by unfold aa; /-> ⊢ Continuous fun t => av y 1 i fun r => av y 0 j ((fun r z => f (cy t r z)) r) -/ fun_prop)
  --> p : (II (-π) π fun t => rem (fun t => aa y (fun r z => f (cy t r z)) i j) t ^ 2) = (II (-π) π fun t => aa y (fun r z => f (cy t r z)) i j ^ 2) - ∑ k, (co k fun t => aa y (fun r z => f (cy t r z)) i j) ^ 2
  refine (single_le_sum (f:=fun e=>cf y e f i j^2) (fun _ _=>sq_nonneg _) (mem_univ e)).trans ((sub_nonneg.1 ((II_nn pil.le fun _ _ _=>sq_nonneg _).trans_eq p)).trans ?_)
  --> ⊢ (II (-π) π fun t => aa y (fun r z => f (cy t r z)) i j ^ 2) ≤ …
  unfold aa
  --> ⊢ (II (-π) π fun t => (av y 1 i fun r => av y 0 j ((fun r z => f (cy t r z)) r)) ^ 2) ≤ …
  exact II_le pil.le fun t _ _=>(R.jen fun r=>av y 0 j fun z=>f (cy t r z)).trans (R.le _ _ fun r _ _=>Z.jen fun z=>f (cy t r z))
lemma onebody {y} (G:Grid y) (B:Box y) {V:Space → ℝ} (cV:Continuous V) (U:∀t,Under y fun r z=>V (cy t r z)) (o:∀u v z,Far u v z → 0 ≤ V (v3 u v z))
    (H:∀m:ℕ,m < 3 → ∀a,0 ≤ Q2 y a+(m:ℝ)^2*Qa y a+∑k∈range (pp m),LX y m k a^2) (p2:pp 2=0) {ψ} (h:Test ψ) (P:Pauli 7 ψ) (N:HI (fun x=>ψ x^2) 1) :
    0 ≤ al y*(∑i,∫ x,Kin ψ i x)+(∑i,∫ x,V (x i)*ψ x^2)+2*(∑k∈range (pp 0),cost y 0 k+2*∑k∈range (pp 1),cost y 1 k) := by
  refine (lift (univ.sigma fun e:Fin 3=>range (pp (min e.val 1))) (fun k f=>LX y (min k.1.val 1) k.2 (cf y k.1 f)) (fun k=>cost y (min k.1.val 1) k.2) (fun _=>cf_lin _ _ _ _) (fun _ _=>cf_bd G B _ _ _) cV (al y) (fun f T=>?_) h P N).trans_eq (by simp [sum_sigma,Fin.sum_univ_three]; /-> ⊢ ∑ x ∈ range (pp 0), cost y 0 x + ∑ x ∈ range (pp 1), cost y 1 x + ∑ x ∈ range (pp 1), cost y 1 x = ∑ x ∈ range (pp 0), cost y 0 x + 2 * ∑ x ∈ range (pp 1), cost y 1 x -/ ring)
  --> f : Space → ℝ;  T : Test f
  --> ⊢ 0 ≤ ((al y * ∫ (x : Space), kin f x) + ∫ (x : Space), V x * f x ^ 2) + ∑ k ∈ univ.sigma fun e => range (pp (min (↑e) 1)), LX y (min (↑k.fst) 1) k.snd (cf y k.fst f) ^ 2
  have c := T.cc.1; have cd := fun k=>(T.d (ee k)).1; have a0 := G.a
  --> c : Continuous f;  cd : ∀ (k : Fin 3), Continuous (Dv f (ee k));  a0 : 0 < al y
  have A := tot_le G B ((T.kin.mul (continuous_const (y:=al y))).add (T.cc.sq.mul cV)) fun u v z k=>by have := o u v z k; unfold kin; /-> u v z : ℝ;  k : Far u v z;  this : 0 ≤ V (v3 u v z)  ⊢ 0 ≤ al y * ∑ k, Dv f (ee k) (v3 u v z) ^ 2 + V (v3 u v z) * f (v3 u v z) ^ 2 -/ positivity
  --> A : (II (-π) π fun t => tot y fun r z => al y * kin f (cy t r z) + V (cy t r z) * f (cy t r z) ^ 2) ≤ ∫ (x : Space), al y * kin f x + V x * f x ^ 2
  rw [((T.kin.hi.mul _).add (T.cc.sq.mul cV).hi).2] at A
  --> A : … ≤ (al y * ∫ (x : Space), kin f x) + ∫ (x : Space), V x * f x ^ 2
  have D : ∀{u v w:ℝ → ℝ} {a b c t},HasDerivAt u a t → HasDerivAt v b t → HasDerivAt w c t → HasDerivAt (fun t=>f (v3 (u t) (v t) (w t))) (a*Dv f (ee 0) (v3 (u t) (v t) (w t))+b*Dv f (ee 1) (v3 (u t) (v t) (w t))+c*Dv f (ee 2) (v3 (u t) (v t) (w t))) t := fun a b c=>
    ((T.df _).hasFDerivAt.comp_hasDerivAt _ (((a.smul_const (ee 0)).add (b.smul_const (ee 1))).add (c.smul_const (ee 2)))).congr_deriv (by simp [Dv,v3])
  let τ (t r z) := cos t*Dv f (ee 1) (cy t r z)-sin t*Dv f (ee 0) (cy t r z)
  have S := sectors G (a:=fun i j t=>aa y (fun r z=>f (cy t r z)) i j) (b:=fun i j t=>aa y (fun r z=>r*τ t r z) i j) (fun i j t=>
    av_p (f:=fun t r=>av y 0 j fun z=>f (cy t r z)) (g:=fun t r=>av y 0 j fun z=>r*τ t r z) (fun t r=>av_p (f:=fun t z=>f (cy t r z)) (g:=fun t z=>r*τ t r z) (fun t z=>(D ((hasDerivAt_cos t).const_mul r) ((hasDerivAt_sin t).const_mul r) (hasDerivAt_const t z)).congr_deriv (by simp only [τ,cy]; ring)) t) t) (by unfold aa; fun_prop) (by unfold aa; fun_prop) (by simp [cy]) (fun a=>by have := H 2 (by simp) a; norm_num [p2] at this; /-> a : ℕ → ℕ → ℝ;  this : 0 ≤ Q2 y a + 4 * Qa y a  ⊢ 0 ≤ Q2 y a + 4 * Qa y a -/ exact this)
  have ck := T.kin.1
  --> ck : Continuous (kin f)
  have F := (S.trans (II_le pil.le (fun t _ _=>?_) (by unfold Q2 Qa aa; fun_prop) (by unfold tot aa; fun_prop))).trans A
  --> F : (((((Q2 y fun i j => co 0 fun t => aa y (fun r z => f (cy t r z)) i j) + Q2 y fun i j => co 1 fun t => aa y (fun r z => f (cy t r z)) i j) + Q2 y fun i j => co 2 fun t => aa y (fun r z => f (cy t r z)) i j) + Qa y fun i j => co 1 fun t => aa y (fun r z => f (cy t r z)) i j) + Qa y fun i j => co 2 fun t => aa y (fun r z => f (cy t r z)) i j) ≤ (al y * ∫ (x : Space), kin f x) + ∫ (x : Space), V x * f x ^ 2
  · have a := H 0 (by simp) (cf y 0 f); have b := H 1 (by simp) (cf y 1 f); have c := H 1 (by simp) (cf y 2 f)
    --> a : 0 ≤ Q2 y (cf y 0 f) + ↑0 ^ 2 * Qa y (cf y 0 f) + ∑ k ∈ range (pp 0), LX y 0 k (cf y 0 f) ^ 2
    --> b : 0 ≤ Q2 y (cf y 1 f) + ↑1 ^ 2 * Qa y (cf y 1 f) + ∑ k ∈ range (pp 1), LX y 1 k (cf y 1 f) ^ 2
    --> c : 0 ≤ Q2 y (cf y 2 f) + ↑1 ^ 2 * Qa y (cf y 2 f) + ∑ k ∈ range (pp 1), LX y 1 k (cf y 2 f) ^ 2
    simp [sum_sigma,Fin.sum_univ_three] at a b c ⊢; unfold cf at a b c ⊢; linarith
  --> t : ℝ;  x✝¹ : -π ≤ t;  x✝ : t ≤ π
  --> ⊢ ((Q2 y fun x1 x2 => aa y (fun r z => f (cy t r z)) x1 x2) + Qa y fun x1 x2 => aa y (fun r z => r * τ t r z) x1 x2) ≤ tot y fun r z => al y * kin f (cy t r z) + V (cy t r z) * f (cy t r z) ^ 2
  have Q := plane G (U t) (f:=fun r z=>f (cy t r z)) (g:=fun r z=>cos t*Dv f (ee 0) (cy t r z)+sin t*Dv f (ee 1) (cy t r z)) (h:=fun r z=>Dv f (ee 2) (cy t r z)) (by fun_prop) (by fun_prop) (by fun_prop) (by fun_prop)
    (fun r z=>(D (hasDerivAt_mul_const _) (hasDerivAt_mul_const _) (hasDerivAt_const r z)).congr_deriv (by simp [cy])) (fun r z=>(D (hasDerivAt_const z _) (hasDerivAt_const z _) (hasDerivAt_id' z)).congr_deriv (by simp [cy]))
  --> Q : Q2 y (aa y fun r z => f (cy t r z)) ≤ tot y fun r z => al y * (cos t * Dv f (ee 0) (cy t r z) + sin t * Dv f (ee 1) (cy t r z)) ^ 2 + al y * Dv f (ee 2) (cy t r z) ^ 2 + V (cy t r z) * f (cy t r z) ^ 2
  refine (add_le_add Q le_rfl).trans ?_
  --> ⊢ ((tot y fun r z => al y * (cos t * Dv f (ee 0) (cy t r z) + sin t * Dv f (ee 1) (cy t r z)) ^ 2 + al y * Dv f (ee 2) (cy t r z) ^ 2 + V (cy t r z) * f (cy t r z) ^ 2) + …) ≤ …
  have e : ∀r z,kin f (cy t r z)=(cos t*Dv f (ee 0) (cy t r z)+sin t*Dv f (ee 1) (cy t r z))^2+Dv f (ee 2) (cy t r z)^2+τ t r z^2 := fun r z=>by
    --> r z : ℝ  ⊢ kin f (cy t r z) = … + Dv f (ee 2) (cy t r z) ^ 2 + τ t r z ^ 2
    simp only [kin,Fin.sum_univ_three,τ,add_sq,sub_sq,mul_pow,cos_sq']; ring
  simp only [tot,Qa,←sum_add_distrib,e]
  refine sum_le_sum fun j q=>sum_le_sum fun i r=>?_
  --> j : ℕ;  q : j ∈ range (nn 0);  i : ℕ;  r : i ∈ range (nn 1)
  --> ⊢ ms y 0 j * ms y 1 i * aa y (fun r z => …) i j + ms y 0 j * ms y 1 i * al y / (2 * md y 1 i) * aa y (fun r z => r * τ t r z) i j ^ 2 ≤ ms y 0 j * ms y 1 i * aa y (fun r z => al y * ((cos t * Dv f (ee 0) (cy t r z) + sin t * Dv f (ee 1) (cy t r z)) ^ 2 + Dv f (ee 2) (cy t r z) ^ 2 + τ t r z ^ 2) + V (cy t r z) * f (cy t r z) ^ 2) i j
  have R := G.r i (mem_range.1 r); have Z := G.z j (mem_range.1 q)
  --> R : Cell y 1 i;  Z : Cell y 0 j
  have := R.m; have := Z.m; have u := (angu R Z (f:=τ t) (by fun_prop)).2
  --> this✝ : 0 < ms y 1 i;  this : 0 < ms y 0 j
  --> u : aa y (fun r z => r * τ t r z) i j ^ 2 / (2 * md y 1 i) ≤ aa y (fun r z => τ t r z ^ 2) i j
  simp only [aa] at u ⊢; lav at u ⊢
  --> u : (av y 1 i fun r => r * av y 0 j (τ t r)) ^ 2 / (2 * md y 1 i) ≤ av y 1 i fun r => av y 0 j fun z => τ t r z ^ 2
  --> ⊢ (long)
  linear_combination ms y 0 j*ms y 1 i*al y*u
def VL (y l:ℕ) (x:Space) := ∑t∈range nt,tg y t*K (ts y l t) (‖x-ax (tz y t)‖^2)-se l-mu y
lemma under {y i j} (R:Cell y 1 i) (Z:Cell y 0 j) (p:∀t < nt,0 < ts y (lv y i j) t) : ∃m b c,vv y i j=fin y i j m b c ∧ ∀θ r z,xs y 1 i ≤ r → r ≤ xs y 1 (i+1) → xs y 0 j ≤ z → z ≤ xs y 0 (j+1) → m+b*(Wt 1 r-md y 1 i)+c*(Wt 0 z-md y 0 j) ≤ VL y (lv y i j) (cy θ r z) := by
  let v (t) := kf (ts y (lv y i j) t) (u0 y i j t)
  let s (t) := tg y t*Numerics.slope (tg y t) (ts y (lv y i j) t) (u0 y i j t) (v t) (uhi y i j (tz y t))
  refine ⟨∑t∈range nt,(tg y t*v t+s t*(uc y i j (tz y t)-u0 y i j t))+min (∑t∈range nt,s t) 0*(hh y 0 j/2)^2-se (lv y i j)-mu y,2*∑t∈range nt,s t,∑t∈range nt,2*s t*(md y 0 j-tz y t),rfl,fun θ r z a b c d=>?_⟩
  --> θ r z : ℝ;  a : xs y 1 i ≤ r;  b : r ≤ xs y 1 (i + 1);  c : xs y 0 j ≤ z;  d : z ≤ xs y 0 (j + 1)
  --> ⊢ ∑ t ∈ range nt, (tg y t * v t + s t * (uc y i j (tz y t) - u0 y i j t)) + min (∑ t ∈ range nt, s t) 0 * (hh y 0 j / 2) ^ 2 - se (lv y i j) - mu y + (2 * ∑ t ∈ range nt, s t) * (Wt 1 r - md y 1 i) + (∑ t ∈ range nt, 2 * s t * (md y 0 j - tz y t)) * (Wt 0 z - md y 0 j) ≤ VL y (lv y i j) (cy θ r z)
  have w : 0 ≤ xs y 1 i := R.w
  have m := (angu R Z (f:=fun _ _=>0) (by fun_prop)).1
  --> m : 0 < md y 1 i
  have hz : |z-md y 0 j| ≤ hh y 0 j/2 := by simp only [md,hh,Wt,if_true,abs_le]; /-> ⊢ -((xs y 0 (j + 1) - xs y 0 j) / 2) ≤ z - (xs y 0 (j + 1) + xs y 0 j) / 2 ∧ z - (xs y 0 (j + 1) + xs y 0 j) / 2 ≤ (xs y 0 (j + 1) - xs y 0 j) / 2 -/ constructor <;> linarith
  have A : ∑t∈range nt,((tg y t*v t+s t*(uc y i j (tz y t)-u0 y i j t))+s t*(r^2-2*md y 1 i+(z-md y 0 j)^2)+2*s t*(md y 0 j-tz y t)*(z-md y 0 j)) ≤ ∑t∈range nt,tg y t*K (ts y (lv y i j) t) (‖cy θ r z-ax (tz y t)‖^2) := by
    refine sum_le_sum fun t q=>?_
    --> t : ℕ;  q : t ∈ range nt
    --> ⊢ tg y t * v t + s t * (uc y i j (tz y t) - u0 y i j t) + s t * (r ^ 2 - 2 * md y 1 i + (z - md y 0 j) ^ 2) + 2 * s t * (md y 0 j - tz y t) * (z - md y 0 j) ≤ tg y t * K (ts y (lv y i j) t) (‖cy θ r z - ax (tz y t)‖ ^ 2)
    have p := p t (mem_range.1 q)
    --> p : 0 < ts y (lv y i j) t
    trans tg y t*v t+s t*(r^2+(z-tz y t)^2-u0 y i j t)
    --> ⊢ … ≤ tg y t * v t + s t * (r ^ 2 + (z - tz y t) ^ 2 - u0 y i j t)
    · apply le_of_eq; unfold uc; /-> ⊢ tg y t * v t + s t * (2 * md y 1 i + (md y 0 j - tz y t) ^ 2 - u0 y i j t) + … + … = … -/ ring
    --> ⊢ tg y t * v t + s t * (r ^ 2 + (z - tz y t) ^ 2 - u0 y i j t) ≤ …
    rw [show ‖cy θ r z-ax (tz y t)‖^2=r^2+(z-tz y t)^2 by simp [ax_n,cy,v3,ee,mul_pow,←mul_add]]
    --> ⊢ … ≤ tg y t * K (ts y (lv y i j) t) (r ^ 2 + (z - tz y t) ^ 2)
    simp only [s,v,Numerics.slope,u0,kf_eq p]; rw [mul_assoc,←mul_add]; split_ifs with g
    --> g : 0 ≤ tg y t
    --> ⊢ tg y t * (K (ts y (lv y i j) t) (uc y i j (tz y t)) + (rexp (-uc y i j (tz y t) / ts y (lv y i j) t) / √(π * ts y (lv y i j) t) - K (ts y (lv y i j) t) (uc y i j (tz y t)) / 2) / uc y i j (tz y t) * (r ^ 2 + (z - tz y t) ^ 2 - uc y i j (tz y t))) ≤ …
    · exact mul_le_mul_of_nonneg_left (K_tan p (by unfold uc; positivity) _) g
    --> g : ¬0 ≤ tg y t
    --> ⊢ tg y t * (K (ts y (lv y i j) t) (ulo y i j (tz y t)) + (K (ts y (lv y i j) t) (uhi y i j (tz y t)) - K (ts y (lv y i j) t) (ulo y i j (tz y t))) / (uhi y i j (tz y t) - ulo y i j (tz y t)) * (r ^ 2 + (z - tz y t) ^ 2 - ulo y i j (tz y t))) ≤ …
    refine mul_le_mul_of_nonpos_left (K_chord p (by unfold ulo; positivity) ?_ ?_) (not_le.1 g).le
    --> ⊢ ulo y i j (tz y t) ≤ r ^ 2 + (z - tz y t) ^ 2
    · rw [ulo,←sq_abs (z-_)]; gcongr ?_^2+?_^2
      --> ⊢ max 0 (|md y 0 j - tz y t| - hh y 0 j / 2) ≤ |z - tz y t|
      exact max_le (abs_nonneg _) (by linarith [abs_sub_le (md y 0 j) z (tz y t),abs_sub_comm z (md y 0 j)])
    --> ⊢ r ^ 2 + (z - tz y t) ^ 2 ≤ uhi y i j (tz y t)
    · rw [uhi,←sq_abs (z-_)]; /-> ⊢ r ^ 2 + |z - tz y t| ^ 2 ≤ xs y 1 (i + 1) ^ 2 + (|md y 0 j - tz y t| + hh y 0 j / 2) ^ 2 -/ gcongr ?_^2+?_^2 <;> linarith [abs_sub_le z (md y 0 j) (tz y t)]
  rw [sum_add_distrib,sum_add_distrib,←sum_mul,←sum_mul] at A
  --> A : ∑ x ∈ range nt, (tg y x * v x + s x * (uc y i j (tz y x) - u0 y i j x)) + (∑ i ∈ range nt, s i) * … + (∑ i ∈ range nt, 2 * s i * (md y 0 j - tz y i)) * (z - md y 0 j) ≤ …
  have B := mul_le_mul_of_nonpos_left (sq_le_sq' (abs_le.1 hz).1 (abs_le.1 hz).2) (min_le_right (∑t∈range nt,s t) 0)
  --> B : min (∑ t ∈ range nt, s t) 0 * (hh y 0 j / 2) ^ 2 ≤ min (∑ t ∈ range nt, s t) 0 * (z - md y 0 j) ^ 2
  simp only [VL,Wt,if_true,one_ne_zero,if_false]
  --> ⊢ … + (2 * ∑ t ∈ range nt, s t) * (r ^ 2 / 2 - md y 1 i) + … * (z - md y 0 j) ≤ ∑ t ∈ range nt, tg y t * K (ts y (lv y i j) t) (‖cy θ r z - ax (tz y t)‖ ^ 2) - se (lv y i j) - mu y
  linear_combination A+B+(z-md y 0 j)^2*min_le_left (∑t∈range nt,s t) 0
def TT (ψ:Cf → ℝ) := ∑i,∫ x,Kin ψ i x
def EE (ψ:Cf → ℝ) := ∑i,∑j∈Iio i,∫ x:Cf,ψ x^2/‖x i-x j‖
def NN (ψ:Cf → ℝ) (z:ℝ) := ∑i,∫ x:Cf,ψ x^2/‖x i-ax z‖
lemma lower (F:Facts) (y) (Y:y < 2) {ψ} (h:Test ψ) (P:Pauli 7 ψ) (N:HI (fun x=>ψ x^2) 1) : low y ≤ al0 y*TT ψ+EE ψ-∑c∈range 4,ch (ex y) c*NN ψ (pz y c) := by
  obtain ⟨f1,f2,f3,f4,f5,f6,f7,f8,f9,p2,-⟩ := F
  --> f1 : ∀ l < 150, 0 < lev l;  f2 : ∀ y < 2, ∀ a < nq, 0 < qs y a
  --> f3 : ∀ y < 2, 0 < al y ∧ xs y 1 0 = 0 ∧ 500 ≤ xs y 1 (nn 1) ∧ xs y 0 0 ≤ -504 ∧ 504 ≤ xs y 0 (nn 0) ∧ mu y ≤ -se 149 - ∑ t ∈ range nt, |tg y t| / 490 ∧ ∀ t < nt, |tz y t| ≤ 14
  --> f4 : ∀ y < 2, ∀ q < 2, ∀ i < nn q, xs y q i < xs y q (i + 1) ∧ 0 ≤ eta y q i ∧ eta y q i < al y
  --> f5 : ∀ y < 2, ∀ q < 2, ∀ i < nn q, 0 ≤ dd y q i
  --> f6 : ∀ y < 2, ∀ i < nn 1, ∀ j < nn 0, lv y i j < 150 ∧ -1000000000000 < vv y i j
  --> f7 : ∀ y < 2, ∀ m < 3, psd (nn 1) fun i l => (if i = l then ms y 1 i else 0) - ∑ k ∈ range (rr m), W y m k i * W y m k l
  --> f8 : ∀ y < 2, ∀ m < 3, psd (rr m + pp m) fun k l => Sm y m (nn 0) k l + ↑(if k = l then if k < rr m then 0 else 1 else 0)
  --> f9 : ∀ y < 2, ∀ m < 3, ∀ j < nn 0, psd (nn 1 + (rr m + pp m)) fun i l => base y m j i l + ∑ k ∈ range (rr m + pp m), Ut y m j k i * Vt y m j k l
  --> p2 : pp 2 = 0
  obtain ⟨a0,b1,b2,b3,b4,fm,fz⟩ := f3 y Y
  --> a0 : 0 < al y;  b1 : xs y 1 0 = 0;  b2 : 500 ≤ xs y 1 (nn 1);  b3 : xs y 0 0 ≤ -504
  --> b4 : 504 ≤ xs y 0 (nn 0);  fm : mu y ≤ -se 149 - ∑ t ∈ range nt, |tg y t| / 490
  --> fz : ∀ t < nt, |tz y t| ≤ 14
  have f2 := f2 y Y; have f4 := f4 y Y
  --> f2 : ∀ a < nq, 0 < qs y a
  --> f4 : ∀ q < 2, ∀ i < nn q, xs y q i < xs y q (i + 1) ∧ 0 ≤ eta y q i ∧ eta y q i < al y
  have w : ∀i < nn 1,0 ≤ xs y 1 i := fun i=>by
    --> i : ℕ  ⊢ i < nn 1 → 0 ≤ xs y 1 i
    induction i with
    --> ⊢ 0 < nn 1 → 0 ≤ xs y 1 0
    | zero => exact fun _=>b1.ge
    --> ih : i < nn 1 → 0 ≤ xs y 1 i  ⊢ i + 1 < nn 1 → 0 ≤ xs y 1 (i + 1)
    | succ i ih => exact fun p=>(ih (by omega)).trans (f4 1 (by simp) i (by omega)).1.le
  have G : Grid y := ⟨fun i p=>have k := f4 0 (by simp) i p; ⟨k.1,by simp [wt],k.2.1,k.2.2⟩,fun i p=>have k := f4 1 (by simp) i p; ⟨k.1,w i p,k.2.1,k.2.2⟩,f5 y Y 0 (by simp),a0⟩
  have tp : ∀l < 150,∀t < nt,0 < ts y l t := fun l p t q=>by
    --> l : ℕ;  p : l < 150;  t : ℕ;  q : t < nt  ⊢ 0 < ts y l t
    have := f1 l p; unfold nt at q; unfold ts; split_ifs; /-> q : t < 4 + nq + nq;  this : 0 < lev l;  h✝ : t < 4  ⊢ 0 < 1e-13 -/ norm_num
    --> q : t < 4 + nq + nq;  this : 0 < lev l;  h✝¹ : ¬t < 4;  h✝ : t < 4 + nq  ⊢ 0 < lev l + qs y (t - 4)
    all_goals exact add_pos (by positivity) (f2 _ (by omega))
  obtain ⟨V,cV,v1,v2⟩ : ∃V:Space → ℝ,Continuous V ∧ (∀l < 150,∀x,VL y l x ≤ V x) ∧ ∀x,∃l∈range 150,V x=VL y l x := by
    generalize e:150=n at tp
    --> n : ℕ;  e : 150 = n;  tp : ∀ l < n, ∀ t < nt, 0 < ts y l t
    --> ⊢ ∃ V, Continuous V ∧ (∀ l < n, ∀ (x : Space), VL y l x ≤ V x) ∧ ∀ (x : Space), ∃ l ∈ range n, V x = VL y l x
    have ne : (range n).Nonempty := by simp; /-> ⊢ ¬n = 0 -/ omega
    exact ⟨fun x=>(range n).sup' ne (VL y · x),Continuous.finset_sup'_apply _ fun l p=>((continuous_finsetSum _ fun t q=>continuous_const.mul ((K_cont (tp l (mem_range.1 p) t (mem_range.1 q))).comp (by fun_prop))).sub continuous_const).sub continuous_const,fun l p x=>le_sup' (VL y · x) (mem_range.2 p),fun x=>exists_mem_eq_sup' _ _⟩
  have O := onebody G ⟨b1,b2,b3,b4⟩ cV (fun t i p j q=>by
    --> t : ℝ;  i : ℕ;  p : i < nn 1;  j : ℕ;  q : j < nn 0
    --> ⊢ ∃ m b c, vv y i j = fin y i j m b c ∧ -1000000000000 < vv y i j ∧ ∀ (r z : ℝ), xs y 1 i ≤ r → r ≤ xs y 1 (i + 1) → xs y 0 j ≤ z → z ≤ xs y 0 (j + 1) → m + b * (Wt 1 r - md y 1 i) + c * (Wt 0 z - md y 0 j) ≤ (fun r z => V (cy t r z)) r z
    have k := f6 y Y i p j q
    --> k : lv y i j < 150 ∧ -1000000000000 < vv y i j
    obtain ⟨m,b,c,e,u⟩ := under (G.r i p) (G.z j q) (tp _ k.1)
    --> m b c : ℝ;  e : vv y i j = fin y i j m b c
    --> u : ∀ (θ r z : ℝ), xs y 1 i ≤ r → r ≤ xs y 1 (i + 1) → xs y 0 j ≤ z → z ≤ xs y 0 (j + 1) → m + b * (Wt 1 r - md y 1 i) + c * (Wt 0 z - md y 0 j) ≤ VL y (lv y i j) (cy θ r z)
    exact ⟨m,b,c,e,k.2,fun r z a b c d=>(u t r z a b c d).trans (v1 _ k.1 _)⟩) (fun u v z k=>by
    --> u v z : ℝ;  k : Far u v z  ⊢ 0 ≤ V (v3 u v z)
    refine le_trans ?_ (v1 149 (by simp) _)
    --> ⊢ 0 ≤ VL y 149 (v3 u v z)
    have : ∑t∈range nt,-(|tg y t|/490) ≤ ∑t∈range nt,tg y t*K (ts y 149 t) (‖v3 u v z-ax (tz y t)‖^2) := sum_le_sum fun t q=>by
      --> t : ℕ;  q : t ∈ range nt
      --> ⊢ -(|tg y t| / 490) ≤ tg y t * K (ts y 149 t) (‖v3 u v z - ax (tz y t)‖ ^ 2)
      rw [mem_range] at q; have p := tp 149 (by simp) t q
      --> q : t < nt;  p : 0 < ts y 149 t
      obtain ⟨a,b⟩ := abs_le.1 (fz t q)
      --> a : -14 ≤ tz y t;  b : tz y t ≤ 14
      have r : 490 ≤ ‖v3 u v z-ax (tz y t)‖ := by
        apply le_of_sq_le_sq _ (norm_nonneg _); simp [ax_n,v3,ee]
        --> ⊢ 490 ^ 2 ≤ u ^ 2 + v ^ 2 + (z - tz y t) ^ 2
        clear * - k a b; rcases k with k|k|k <;> nlinarith [sq_nonneg u,sq_nonneg v,sq_nonneg (z-tz y t)]
      have c := (K_le (by linarith) p).trans (one_div_le_one_div_of_le (by norm_num) r)
      --> c : K (ts y 149 t) (‖v3 u v z - ax (tz y t)‖ ^ 2) ≤ 1 / 490
      linear_combination |tg y t| *c+mul_le_mul_of_nonneg_right (neg_abs_le (tg y t)) (K_pos p (‖v3 u v z-ax (tz y t)‖^2)).le
    rw [sum_neg_distrib] at this; unfold VL; linarith) (fun m p=>ricc G (f7 y Y m p) (f8 y Y m p) (f9 y Y m p)) p2 h P N
  --> O : 0 ≤ ((al y * ∑ i, ∫ (x : Cf), Kin ψ i x) + ∑ i, ∫ (x : Fin 14 → Space), V (x i) * ψ x ^ 2) + 2 * (∑ k ∈ range (pp 0), cost y 0 k + 2 * ∑ k ∈ range (pp 1), cost y 1 k)
  obtain ⟨s,hs⟩ : ∃s:ℝ,0.0000000000001=s := ⟨_,rfl⟩
  have s0 : 0 < s := by linarith
  have cK := K_cont s0
  --> cK : Continuous (K s)
  have I := fun c i=>(h.cc.sq.mul (g:=fun x=>K s (‖x i-ax (pz y c)‖^2)) (by fun_prop)).hi
  --> I : ∀ (c : ℕ) (i : Fin 14), HI (fun x => K s (‖x i - ax (pz y c)‖ ^ 2) * ψ x ^ 2) (∫ (x : Fin 14 → Space), K s (‖x i - ax (pz y c)‖ ^ 2) * ψ x ^ 2)
  let D := (∑a∈range nq,∑b∈range nq,qq y a*qq y b*kf (qs y a+qs y b) ((qz y a-qz y b)^2))/2
  have A := (((HI.sum univ fun i _=>(h.cc.sq.mul (g:=fun x=>V (x i)) (by fun_prop)).hi).add (HI.sum (range 4) fun c _=>HI.sum univ fun i _=>(I c i).mul (ch (ex y) c))).add (N.mul (14*mu y-D))).ale (HI.sum univ fun i _=>HI.sum (Iio i) fun j p=>HI.of (h.cc.sq.c2 (mem_Iio.1 p).ne)) (aed.mono fun x d=>by
    --> x : Cf;  d : ∀ (i j : Fin 14), i ≠ j → 0 < ‖x i - x j‖
    --> ⊢ ∑ i, V (x i) * ψ x ^ 2 + ∑ i ∈ range 4, ∑ i_1, ch (ex y) i * (K s (‖x i_1 - ax (pz y i)‖ ^ 2) * ψ x ^ 2) + (14 * mu y - D) * ψ x ^ 2 ≤ ∑ i, ∑ i_1 < i, ψ x ^ 2 / ‖x i - x i_1‖
    choose l a b using fun i=>v2 (x i)
    --> l : Fin 14 → ℕ;  a : ∀ (i : Fin 14), l i ∈ range 150;  b : ∀ (i : Fin 14), V (x i) = VL y (l i) (x i)
    have lp := fun i=>f1 _ (mem_range.1 (a i))
    --> lp : ∀ (i : Fin 14), 0 < lev (l i)
    have u := onsager x _ lp d (fun a:Fin nq=>qq y a) (fun a=>qs y a) (fun a=>ax (qz y a)) fun a=>f2 a a.2
    --> u : ∑ i, (∑ a, (1.5 * qq y ↑a * K (lev (l i) + qs y ↑a) (‖x i - ax (qz y ↑a)‖ ^ 2) + -0.5 * qq y ↑a * K (lev (l i) / 2 + qs y ↑a) (‖x i - ax (qz y ↑a)‖ ^ 2)) - Ker (lev (l i)) (lev (l i)) 0 / 2) - (∑ a, ∑ b, qq y ↑a * qq y ↑b * K (qs y ↑a + qs y ↑b) (‖ax (qz y ↑a) - ax (qz y ↑b)‖ ^ 2)) / 2 ≤ ∑ i, ∑ j < i, 1 / ‖x i - x j‖
    have k : ∑i,(V (x i)+∑c∈range 4,ch (ex y) c*K s (‖x i-ax (pz y c)‖^2)+mu y)-D ≤ ∑i,∑j∈Iio i,1/‖x i-x j‖ := by
      refine le_trans (le_of_eq ?_) u
      --> ⊢ … = ∑ i, (∑ a, (1.5 * qq y ↑a * K (lev (l i) + qs y ↑a) (‖x i - ax (qz y ↑a)‖ ^ 2) + -0.5 * qq y ↑a * K (lev (l i) / 2 + qs y ↑a) (‖x i - ax (qz y ↑a)‖ ^ 2)) - Ker (lev (l i)) (lev (l i)) 0 / 2) - (∑ a, ∑ b, qq y ↑a * qq y ↑b * K (qs y ↑a + qs y ↑b) (‖ax (qz y ↑a) - ax (qz y ↑b)‖ ^ 2)) / 2
      refine congrArg₂ _ (sum_congr rfl fun i _=>?_) ?_
      --> i : Fin 14;  x✝ : i ∈ univ  ⊢ … + mu y = … - Ker (lev (l i)) (lev (l i)) 0 / 2
      · have := lp i
        --> this : 0 < lev (l i)
        have e : se (l i)=Ker (lev (l i)) (lev (l i)) 0/2 := by simp (disch:=positivity) only [se,kf_eq,Ker]; /-> ⊢ (2.25 * K (lev (l i) + lev (l i)) 0 - 1.5 * K (lev (l i) + lev (l i) / 2) 0 + 0.25 * K (lev (l i)) 0) / 2 = (2.25 * K (lev (l i) + lev (l i)) 0 - 0.75 * K (lev (l i) / 2 + lev (l i)) 0 - 0.75 * K (lev (l i) + lev (l i) / 2) 0 + 0.25 * K (lev (l i) / 2 + lev (l i) / 2) 0) / 2 -/ ring_nf
        rw [b,VL,e,nt,sum_range_add,sum_range_add,sum_add_distrib]
        simp only [sum_range (n:=nq),sum_range_succ,range_zero,sum_empty,tg,ts,tz,hs]
        have : ∀k,¬4+nq+k < 4 := by omega
        simp [this]; ring
      --> ⊢ D = (∑ a, ∑ b, qq y ↑a * qq y ↑b * K (qs y ↑a + qs y ↑b) (‖ax (qz y ↑a) - ax (qz y ↑b)‖ ^ 2)) / 2
      · simp only [D,sum_range]; congr! 4 with a _ b _; rw [kf_eq (add_pos (f2 a a.2) (f2 b b.2)),ax_n]; /-> a : Fin nq;  a✝¹ : a ∈ univ;  b : Fin nq;  a✝ : b ∈ univ  ⊢ K (qs y ↑a + qs y ↑b) ((qz y ↑a - qz y ↑b) ^ 2) = K (qs y ↑a + qs y ↑b) ((ax (qz y ↑a)).ofLp 0 ^ 2 + (ax (qz y ↑a)).ofLp 1 ^ 2 + ((ax (qz y ↑a)).ofLp 2 - qz y ↑b) ^ 2) -/ simp [ax]
    have k := mul_le_mul_of_nonneg_right k (sq_nonneg (ψ x))
    --> k : (… - D) * ψ x ^ 2 ≤ (∑ i, ∑ j < i, 1 / ‖x i - x j‖) * ψ x ^ 2
    simp only [sum_add_distrib,sum_const,card_univ,Fintype.card_fin,nsmul_eq_mul,sub_mul,add_mul,sum_mul,mul_assoc,one_div_mul_eq_div,Nat.cast_ofNat] at k
    --> k : ∑ i, V (x i) * ψ x ^ 2 + ∑ x_1, ∑ x_2 ∈ range 4, ch (ex y) x_2 * (K s (‖x x_1 - ax (pz y x_2)‖ ^ 2) * ψ x ^ 2) + 14 * (mu y * ψ x ^ 2) - D * ψ x ^ 2 ≤ ∑ x_1, ∑ x_2 < x_1, ψ x ^ 2 / ‖x x_1 - x x_2‖
    rw [sum_comm]; /-> ⊢ ∑ i, V (x i) * ψ x ^ 2 + ∑ y_1, ∑ x_1 ∈ range 4, ch (ex y) x_1 * (K s (‖x y_1 - ax (pz y x_1)‖ ^ 2) * ψ x ^ 2) + (14 * mu y - D) * ψ x ^ 2 ≤ … -/ linarith)
  --> A : ((∑ i, ∫ (x : Fin 14 → Space), V (x i) * ψ x ^ 2) + ∑ i ∈ range 4, ∑ i_1, ch (ex y) i * ∫ (x : Fin 14 → Space), K s (‖x i_1 - ax (pz y i)‖ ^ 2) * ψ x ^ 2) + (14 * mu y - D) * 1 ≤ ∑ i, ∑ i_1 < i, ∫ (x : Fin 14 → Space), ψ x ^ 2 / ‖x i - x i_1‖
  have B : ∀c i,ch (ex y) c*(∫ x,ψ x^2/‖x i-ax (pz y c)‖) ≤ ch (ex y) c*(∫ x,K s (‖x i-ax (pz y c)‖^2)*ψ x^2)+8*√s*max (ch (ex y) c) 0*∫ x,Kin ψ i x := fun c i=>by
    --> c : ℕ;  i : Fin 14
    --> ⊢ ch (ex y) c * ∫ (x : Fin 14 → Space), ψ x ^ 2 / ‖x i - ax (pz y c)‖ ≤ (ch (ex y) c * ∫ (x : Fin 14 → Space), K s (‖x i - ax (pz y c)‖ ^ 2) * ψ x ^ 2) + 8 * √s * max (ch (ex y) c) 0 * ∫ (x : Cf), Kin ψ i x
    rcases le_total 0 (ch (ex y) c) with p|p
    --> p : 0 ≤ ch (ex y) c
    · rw [max_eq_left p]; /-> ⊢ … ≤ … + 8 * √s * ch (ex y) c * ∫ (x : Cf), Kin ψ i x -/ linear_combination ch (ex y) c*Hardy h i (ax (pz y c)) (g:=fun x=>K s (‖x-ax (pz y c)‖^2)) (by fun_prop) (by positivity) fun x q=>K_ge q s0
    --> p : ch (ex y) c ≤ 0
    rw [max_eq_right p,mul_zero,zero_mul,add_zero]
    --> ⊢ … ≤ ch (ex y) c * …
    exact mul_le_mul_of_nonpos_left ((I c i).ale (.of (h.cc.sq.c1 _ _)) (((Measure.tendsto_eval_ae_ae (μ:=fun _:Fin 14=>(volume:Measure Space)) (i:=i)).eventually (aen (ax (pz y c)))).mono fun x (q:0 < ‖x i-_‖)=>by linear_combination ψ x^2*K_le q s0)) p
  have B := sum_le_sum (s:=range 4) fun c _=>sum_le_sum (s:=univ) fun i _=>B c i
  --> B : ∑ i ∈ range 4, ∑ i_1, ch (ex y) i * ∫ (x : Fin 14 → Space), ψ x ^ 2 / ‖x i_1 - ax (pz y i)‖ ≤ ∑ i ∈ range 4, ∑ i_1, ((ch (ex y) i * ∫ (x : Fin 14 → Space), K s (‖x i_1 - ax (pz y i)‖ ^ 2) * ψ x ^ 2) + 8 * √s * max (ch (ex y) i) 0 * ∫ (x : Cf), Kin ψ i_1 x)
  simp only [sum_add_distrib,←mul_sum,←sum_mul,D] at A B
  --> A : (… + ∑ x ∈ range 4, ch (ex y) x * ∑ i, ∫ (x_1 : Fin 14 → Space), K s (‖x_1 i - ax (pz y x)‖ ^ 2) * ψ x_1 ^ 2) + (14 * mu y - (∑ a ∈ range nq, ∑ b ∈ range nq, qq y a * qq y b * kf (qs y a + qs y b) ((qz y a - qz y b) ^ 2)) / 2) * 1 ≤ …
  --> B : ∑ x ∈ range 4, ch (ex y) x * ∑ i, ∫ (x_1 : Fin 14 → Space), ψ x_1 ^ 2 / ‖x_1 i - ax (pz y x)‖ ≤ (∑ x ∈ range 4, ch (ex y) x * ∑ i, ∫ (x_1 : Fin 14 → Space), K s (‖x_1 i - ax (pz y x)‖ ^ 2) * ψ x_1 ^ 2) + (8 * √s * ∑ i ∈ range 4, max (ch (ex y) i) 0) * ∑ i, ∫ (x : Cf), Kin ψ i x
  rw [al,hs] at O; unfold low TT EE NN; linear_combination O+A+B
def En (y) (ψ:Cf → ℝ) := TT ψ/2+EE ψ-∑c∈range 4,ch 1 c*NN ψ (pz y c)
lemma En_eq (y E) {ψ} (h:Test ψ) : ∫ x,(1/2*∑i,Kin ψ i x+(Pot y x-E)*ψ x^2)=En y ψ-E*∫ x,ψ x^2 :=
  ((((HI.sum univ fun i _=>(h.Kin i).hi).mul (1/2)).add ((Pot_hi (y:=y) (fun i j n=>.of (h.cc.sq.c2 n)) fun i c=>.of (h.cc.sq.c1 i c)).sub (h.cc.sq.hi.mul E))).to (fun x=>by ring) (by simp only [En,TT,EE,NN,sum_comm (t:=range 4),←mul_sum]; ring)).2
lemma scale {y E} (H:LB y E) {ψ} (c:ContDiff ℝ (⊤:ℕ∞) ψ) (h:Test ψ) (P:Pauli 7 ψ) (N:∫ x,ψ x^2=1) (b l:ℝ) (p:0 < l) :
    E ≤ l^2*TT ψ/2+l*EE ψ-l*∑c∈range 4,ch 1 c*NN ψ (b-l*pz y c) := by
  obtain ⟨B,hB⟩ : ∃B:Cf,B=fun _=>ax b := ⟨_,rfl⟩
  --> B : Cf;  hB : B = fun x => ax b
  have c' : ContDiff ℝ (⊤:ℕ∞) fun x=>ψ (B+(-l)•x) := by fun_prop
  have s : HasCompactSupport fun x=>ψ (B+(-l)•x) := (h.2.comp_homeomorph (Homeomorph.addLeft B)).comp_smul (neg_ne_zero.2 p.ne')
  have A := H _ c' s fun i j u v x=>by beta_reduce; rw [←P i j u v,hB]; /-> i j : Fin 14;  u : i ≠ j;  v : ↑i < 7 ↔ ↑j < 7;  x : Fin 14 → Space  ⊢ ψ ((fun x => ax b) + -l • x ∘ ⇑(Equiv.swap i j)) = ψ (((fun x => ax b) + -l • x) ∘ ⇑(Equiv.swap i j)) -/ rfl
  --> A : 0 ≤ ∫ (x : Cf), 1 / 2 * ∑ i, Kin (fun x => ψ (B + -l • x)) i x + (Pot y x - E) * ψ (B + -l • x) ^ 2
  rw [En_eq y E ⟨c'.of_le (by simp),s⟩] at A
  --> A : 0 ≤ (En y fun x => ψ (B + -l • x)) - E * ∫ (x : Cf), ψ (B + -l • x) ^ 2
  obtain ⟨J,j0,j⟩ : ∃J:ℝ,0 < J ∧ ∀F:Cf → ℝ,∫ x,F (B+(-l)•x)=J*∫ x,F x := ⟨|((-l)^Module.finrank ℝ Cf)⁻¹|,abs_pos.2 (inv_ne_zero (pow_ne_zero _ (neg_ne_zero.2 p.ne'))),fun F=>by
    --> F : Cf → ℝ  ⊢ ∫ (x : Cf), F (B + -l • x) = |((-l) ^ Module.finrank ℝ Cf)⁻¹| * ∫ (x : Cf), F x
    rw [Measure.integral_comp_smul volume (fun x=>F (B+x)),integral_add_left_eq_self,smul_eq_mul]⟩
  have d : ∀(u v:Cf → Space),(∀x,v (B+(-l)•x)=(-l)•u x) → ∫ x,ψ (B+(-l)•x)^2/‖u x‖=l*(J*∫ x,ψ x^2/‖v x‖) := fun u v e=>by
    --> u v : Cf → Space;  e : ∀ (x : Cf), v (B + -l • x) = -l • u x
    --> ⊢ ∫ (x : Fin 14 → Space), ψ (B + -l • x) ^ 2 / ‖u x‖ = l * (J * ∫ (x : Fin 14 → Space), ψ x ^ 2 / ‖v x‖)
    rw [←j,←integral_const_mul]; /-> ⊢ ∫ (x : Fin 14 → Space), ψ (B + -l • x) ^ 2 / ‖u x‖ = ∫ (a : Cf), l * (ψ (B + -l • a) ^ 2 / ‖v (B + -l • a)‖) -/ simp only [e,norm_smul,norm_neg,norm_of_nonneg p.le,←mul_div_assoc,mul_div_mul_left _ _ p.ne']
  have d1 := fun i j=>d (fun x=>x i-x j) (fun x=>x i-x j) fun x=>by simp [hB]; /-> i j : Fin 14;  x : Cf  ⊢ -(l • x i) + l • x j = -(l • (x i - x j)) -/ module
  --> d1 : ∀ (i j : Fin 14), ∫ (x : Fin 14 → Space), ψ (B + -l • x) ^ 2 / ‖x i - x j‖ = l * (J * ∫ (x : Fin 14 → Space), ψ x ^ 2 / ‖x i - x j‖)
  have d2 := fun i z=>d (fun x=>x i-ax z) (fun x=>x i-ax (b-l*z)) fun x=>by ext k; fin_cases k <;> simp [hB,ax]; /-> i : Fin 14;  z : ℝ;  x : Cf  ⊢ -(l * (x i).ofLp 2) + l * z = -(l * ((x i).ofLp 2 - z)) -/ ring
  --> d2 : ∀ (i : Fin 14) (z : ℝ), ∫ (x : Fin 14 → Space), ψ (B + -l • x) ^ 2 / ‖x i - ax z‖ = l * (J * ∫ (x : Fin 14 → Space), ψ x ^ 2 / ‖x i - ax (b - l * z)‖)
  have d3 : ∀i,∫ x,Kin (fun x=>ψ (B+(-l)•x)) i x=l^2*(J*∫ x,Kin ψ i x) := fun i=>by
    --> i : Fin 14  ⊢ ∫ (x : Cf), Kin (fun x => ψ (B + -l • x)) i x = l ^ 2 * (J * ∫ (x : Cf), Kin ψ i x)
    rw [←j,←integral_const_mul]; /-> ⊢ ∫ (x : Cf), Kin (fun x => ψ (B + -l • x)) i x = ∫ (a : Cf), l ^ 2 * Kin ψ i (B + -l • a) -/ simp only [Kin,Dv_aff h.df,mul_pow,neg_sq,mul_sum]
  simp only [En,TT,EE,NN,d1,d2,d3,j fun x=>ψ x^2,N,←mul_sum,sum_range_succ,range_zero,sum_empty] at A ⊢
  --> ⊢ E ≤ ((l ^ 2 * ∑ i, ∫ (x : Cf), Kin ψ i x) / 2 + l * ∑ i, ∑ j < i, ∫ (x : Cf), ψ x ^ 2 / ‖x i - x j‖) - l * ((((0 + ch 1 0 * ∑ i, ∫ (x : Cf), ψ x ^ 2 / ‖x i - ax (b - l * pz y 0)‖) + ch 1 1 * ∑ i, ∫ (x : Cf), ψ x ^ 2 / ‖x i - ax (b - l * pz y 1)‖) + ch 1 2 * ∑ i, ∫ (x : Cf), ψ x ^ 2 / ‖x i - ax (b - l * pz y 2)‖) + ch 1 3 * ∑ i, ∫ (x : Cf), ψ x ^ 2 / ‖x i - ax (b - l * pz y 3)‖)
  apply le_of_mul_le_mul_left _ j0; /-> ⊢ J * E ≤ J * (… - …) -/ linarith
def mol (y:ℕ) (n:ℝ) : Particles 14 := ⟨fun _=>1,fun x=>Pot y x+n,Pauli 7⟩
lemma mol_e (y n ψ) : (mol y n).energy ψ=∫ x,(1/2*∑i,Kin ψ i x+(Pot y x- -n)*ψ x^2) := by
  simp only [Particles.energy,kinetic,mol,Kin,Dv,ee,mul_one,←sum_div,one_div_mul_eq_div,sub_neg_eq_add]
lemma st {y n ψ} (s:(mol y n).IsState ψ) : Test ψ ∧ (mol y n).energy ψ=En y ψ+n := by
  have t : Test ψ := ⟨s.1.of_le (by simp),s.2.1⟩
  exact ⟨t,by rw [mol_e,En_eq _ _ t,s.2.2.2]; /-> ⊢ En y ψ - -n * 1 = En y ψ + n -/ ring⟩
lemma toLB (y n E) (H:∀ψ,(mol y n).IsState ψ → E ≤ (mol y n).energy ψ) : LB y (E-n) := by
  intro ψ c s P
  --> ψ : Cf → ℝ;  c : ContDiff ℝ (↑⊤) ψ;  s : HasCompactSupport ψ;  P : Pauli 7 ψ
  --> ⊢ 0 ≤ ∫ (x : Cf), 1 / 2 * ∑ i, Kin ψ i x + (Pot y x - (E - n)) * ψ x ^ 2
  have t : Test ψ := ⟨c.of_le (by simp),s⟩
  rcases (show 0 ≤ ∫ x,ψ x^2 by positivity).eq_or_lt with z|z
  --> z : 0 = ∫ (x : Cf), ψ x ^ 2
  · refine integral_nonneg_of_ae (((integral_eq_zero_iff_of_nonneg (fun x=>sq_nonneg (ψ x)) t.cc.sq.hi.1).1 z.symm).mono fun x e=>?_)
    --> x : Cf;  e : (fun x => ψ x ^ 2) x = 0 x
    --> ⊢ 0 x ≤ (fun x => 1 / 2 * ∑ i, Kin ψ i x + (Pot y x - (E - n)) * ψ x ^ 2) x
    simp only [Pi.zero_apply] at e ⊢; rw [e,mul_zero,add_zero]; unfold Kin; /-> e : ψ x ^ 2 = 0  ⊢ 0 ≤ 1 / 2 * ∑ i, ∑ k, Dv ψ (Pi.single i (ee k)) x ^ 2 -/ positivity
  --> z : 0 < ∫ (x : Cf), ψ x ^ 2
  obtain ⟨a,ha⟩ : ∃a:ℝ,a^2=(∫ x,ψ x^2)⁻¹ := ⟨_,sq_sqrt (by positivity)⟩
  have S : (mol y n).IsState fun x=>a*ψ x := ⟨by fun_prop,s.mul_left,fun i j u v x=>by simp only [P i j u v,mul_neg],by simp only [mul_pow,integral_const_mul,ha,inv_mul_cancel₀ z.ne']⟩
  have A := H _ S
  --> A : E ≤ (mol y n).energy fun x => a * ψ x
  have e : En y (fun x=>a*ψ x)=a^2*En y ψ := by
    simp only [En,TT,EE,NN,Kin,fun v x=>Dv_e (t.df.const_mul a) ((Dv_l t.df v x).const_mul a),mul_pow,mul_div_assoc,←mul_sum,integral_const_mul,mul_left_comm _ (a^2)]; ring
  rw [(st S).2,e,ha,←sub_le_iff_le_add,le_inv_mul_iff₀ z] at A
  --> A : (∫ (x : Cf), ψ x ^ 2) * (E - n) ≤ En y ψ
  rw [En_eq _ _ t]; /-> ⊢ 0 ≤ En y ψ - (E - n) * ∫ (x : Cf), ψ x ^ 2 -/ linarith
lemma gLB (y n) : LB y ((mol y n).groundEnergy-n) := by
  refine toLB _ _ _ fun ψ s=>csInf_le ⟨n-10000,?_⟩ ⟨ψ,s,rfl⟩
  --> ψ : (Fin 14 → Space) → ℝ;  s : (mol y n).IsState ψ
  --> ⊢ n - 10000 ∈ lowerBounds ((mol y n).energy '' {ψ | (mol y n).IsState ψ})
  rintro _ ⟨ψ,s,rfl⟩
  --> s✝ : (mol y n).IsState ψ✝;  s : ψ ∈ {ψ | (mol y n).IsState ψ}  ⊢ n - 10000 ≤ (mol y n).energy ψ
  obtain ⟨t,e⟩ := st s
  --> t : Test ψ;  e : (mol y n).energy ψ = En y ψ + n
  have A : ∀z,NN ψ z ≤ 392+TT ψ/28 := fun z=>by
    --> z : ℝ  ⊢ NN ψ z ≤ 392 + TT ψ / 28
    refine (sum_le_sum fun i _=>Hardy t i (ax z) (g:=fun _=>28) continuous_const (e:=1/112) (by norm_num) fun x p=>?_).trans ?_
    --> i : Fin 14;  x✝ : i ∈ univ;  x : Space;  p : 0 < ‖x - ax z‖
    --> ⊢ 1 / ‖x - ax z‖ ≤ 28 + 1 / 112 / ‖x - ax z‖ ^ 2
    · linear_combination sq_nonneg (1/‖x-ax z‖-56)/112
    --> ⊢ ∑ i, ((∫ (x : Cf), 28 * ψ x ^ 2) + 4 * (1 / 112) * ∫ (x : Cf), Kin ψ i x) ≤ 392 + TT ψ / 28
    · simp only [sum_add_distrib,integral_const_mul,s.2.2.2,←mul_sum,TT]; simp; /-> ⊢ 28 * 14 + 4 * 112⁻¹ * ∑ i, ∫ (x : Cf), Kin ψ i x ≤ 392 + (∑ i, ∫ (x : Cf), Kin ψ i x) / 28 -/ linarith
  have : 0 ≤ EE ψ := by unfold EE; /-> ⊢ 0 ≤ ∑ i, ∑ j < i, ∫ (x : Cf), ψ x ^ 2 / ‖x i - x j‖ -/ positivity
  rw [e]; simp [En,sum_range_succ,ch]; /-> ⊢ n ≤ TT ψ / 2 + EE ψ - (7 * NN ψ (pz y 0) + 6 * NN ψ (pz y 1) + NN ψ (pz y 2)) + n + 10000 -/ linarith [A (pz y 0),A (pz y 1),A (pz y 2)]
lemma axd (a b:ℝ) : ‖(!₂[0,0,a]-!₂[0,0,b]:Space)‖=|a-b| := by
  rw [←sq_eq_sq₀ (norm_nonneg _) (abs_nonneg _),nsq]; simp
lemma mols : molecule 14 7 geometryA=mol 0 nra ∧ molecule 14 7 geometryB=mol 1 nrb := by
  constructor <;> unfold molecule mol <;> congr 1 <;> funext x <;> refine congrArg₂ _ ?_ (by simp only [geometryA,geometryB,nuclearRepulsion,List.map,axd]; norm_num [nra,nrb])
  --> x : Fin 14 → Space  ⊢ coulomb geometryA x = Pot 0 x
  all_goals
    rw [Pot,←sum_sub_distrib]; refine sum_congr rfl fun i _=>?_
    simp [geometryA,geometryB,sum_range_succ,ch,pz,ax]; ring
theorem main : Facts → Claim (-5.47123) ∧ ¬Claim (5.23382) := by
  intro F
  --> F : Facts
  have L := lower F
  --> L : ∀ y < 2, ∀ {ψ : (Fin 14 → Space) → ℝ}, Test ψ → Pauli 7 ψ → HI (fun x => ψ x ^ 2) 1 → low y ≤ al0 y * TT ψ + EE ψ - ∑ c ∈ range 4, ch (ex y) c * NN ψ (pz y c)
  obtain ⟨-,-,-,-,-,-,-,-,-,-,f1,f2,fa,fb,-⟩ := F
  --> f1 : ∀ y < 2, ∀ a < nb, 0 < bs y a;  f2 : ∀ y < 2, ∀ i < 7, 0 < gn y i
  --> fa : -5.47123 ≤ low 0 / 2.5 + nra - nrb - (1 - 0.6 * 2179 / 2209) * up 1
  --> fb : -5.23382 < low 1 / 2.6 + nrb - nra - (1 - 8 / 13 * 2209 / 2179) * up 0
  have U := fun y Y E H=>hf y E H (f1 y Y) (f2 y Y)
  --> U : ∀ y < 2, ∀ (E : ℝ), LB y E → E ≤ up y
  have M : ∀y < 2,∀n E,(∀ψ,(mol y n).IsState ψ → E ≤ En y ψ+n) → E ≤ (mol y n).groundEnergy := fun y Y n E H=>by
    --> y : ℕ;  Y : y < 2;  n E : ℝ;  H : ∀ (ψ : (Fin 14 → Space) → ℝ), (mol y n).IsState ψ → E ≤ En y ψ + n
    --> ⊢ E ≤ (mol y n).groundEnergy
    refine le_csInf ?_ (by rintro _ ⟨ψ,s,rfl⟩; rw [(st s).2]; /-> ψ : (Fin 14 → Space) → ℝ;  s : ψ ∈ {ψ | (mol y n).IsState ψ}  ⊢ E ≤ En y ψ + n -/ exact H ψ s)
    --> ⊢ ((mol y n).energy '' {ψ | (mol y n).IsState ψ}).Nonempty
    by_contra k; /-> k : ¬((mol y n).energy '' {ψ | (mol y n).IsState ψ}).Nonempty  ⊢ False -/ linarith [U y Y _ (toLB y n (up y+n+1) fun ψ s=>(k ⟨_,ψ,s,rfl⟩).elim)]
  have A := M 0 (by simp) nra (low 0/2.5+nra+0.6*2179/2209*((mol 1 nrb).groundEnergy-nrb)) fun ψ s=>by
    --> ψ : (Fin 14 → Space) → ℝ;  s : (mol 0 nra).IsState ψ
    --> ⊢ low 0 / 2.5 + nra + 0.6 * 2179 / 2209 * ((mol 1 nrb).groundEnergy - nrb) ≤ En 0 ψ + nra
    have t := (st s).1
    --> t : Test ψ
    have a := L 0 (by simp) t s.2.2.1 ⟨t.cc.sq.hi.1,s.2.2.2⟩
    --> a : low 0 ≤ al0 0 * TT ψ + EE ψ - ∑ c ∈ range 4, ch (ex 0) c * NN ψ (pz 0 c)
    have b := scale (gLB 1 nrb) s.1 t s.2.2.1 s.2.2.2 (-0.812+1.233*2209/2179) (2209/2179) (by norm_num)
    --> b : (mol 1 nrb).groundEnergy - nrb ≤ (2209 / 2179) ^ 2 * TT ψ / 2 + 2209 / 2179 * EE ψ - 2209 / 2179 * ∑ c ∈ range 4, ch 1 c * NN ψ (-0.812 + 1.233 * 2209 / 2179 - 2209 / 2179 * pz 1 c)
    norm_num [En,sum_range_succ,ch,pz,al0,ex] at a b ⊢; linarith
  --> A : low 0 / 2.5 + nra + 0.6 * 2179 / 2209 * ((mol 1 nrb).groundEnergy - nrb) ≤ (mol 0 nra).groundEnergy
  have B := M 1 (by simp) nrb (low 1/2.6+nrb+8/13*2209/2179*((mol 0 nra).groundEnergy-nra)) fun ψ s=>by
    --> ψ : (Fin 14 → Space) → ℝ;  s : (mol 1 nrb).IsState ψ
    --> ⊢ low 1 / 2.6 + nrb + 8 / 13 * 2209 / 2179 * ((mol 0 nra).groundEnergy - nra) ≤ En 1 ψ + nrb
    have t := (st s).1
    --> t : Test ψ
    have a := L 1 (by simp) t s.2.2.1 ⟨t.cc.sq.hi.1,s.2.2.2⟩
    --> a : low 1 ≤ al0 1 * TT ψ + EE ψ - ∑ c ∈ range 4, ch (ex 1) c * NN ψ (pz 1 c)
    have b := scale (gLB 0 nra) s.1 t s.2.2.1 s.2.2.2 (1.233-0.812*2179/2209) (2179/2209) (by norm_num)
    --> b : (mol 0 nra).groundEnergy - nra ≤ (2179 / 2209) ^ 2 * TT ψ / 2 + 2179 / 2209 * EE ψ - 2179 / 2209 * ∑ c ∈ range 4, ch 1 c * NN ψ (1.233 - 0.812 * 2179 / 2209 - 2179 / 2209 * pz 0 c)
    norm_num [En,sum_range_succ,ch,pz,al0,ex] at a b ⊢; linarith
  --> B : low 1 / 2.6 + nrb + 8 / 13 * 2209 / 2179 * ((mol 0 nra).groundEnergy - nra) ≤ (mol 1 nrb).groundEnergy
  simp only [Claim,quantity,mols.1,mols.2,not_le]
  --> ⊢ -5.47123 ≤ (mol 0 nra).groundEnergy - (mol 1 nrb).groundEnergy ∧ (mol 0 nra).groundEnergy - (mol 1 nrb).groundEnergy < 5.23382
  constructor <;> linarith [U 0 (by simp) _ (gLB 0 nra),U 1 (by simp) _ (gLB 1 nrb)]
```
